# Effect of the nuclear size in C₂H₇NO: bounds proved in Lean

## Problem

I want rigorous lower and upper bounds on the rise in the ground-state energy of the molecule C₂H₇NO (SMILES COCN) when its oxygen nucleus at (-0.901, 0.94, 0) is a uniformly charged ball of radius 0.0000571 bohr instead of a point, in hartree. The Hamiltonian is the nonrelativistic Coulomb one, with fixed nuclei. The Lean file below gives their positions in bohr. No other nucleus changes from a point. Each energy is the infimum over states of every spin.

## Result

The exact value is between 0.0 and 0.00001622931801.

## The claim in Lean 4

```lean
import Mathlib

open MeasureTheory

abbrev Space := EuclideanSpace ℝ (Fin 3)

/-- `N` quantum particles: their masses, their potential energy, and a condition on their wave function. -/
structure Particles (N : ℕ) where
  mass : Fin N → ℝ
  potential : (Fin N → Space) → ℝ
  Allowed : ((Fin N → Space) → ℝ) → Prop

def Particles.IsState {N : ℕ} (S : Particles N) (ψ : (Fin N → Space) → ℝ) : Prop :=
  ContDiff ℝ (⊤ : ℕ∞) ψ ∧ HasCompactSupport ψ ∧ S.Allowed ψ ∧ ∫ x, ψ x ^ 2 = 1

noncomputable def kinetic {N : ℕ} (mass : Fin N → ℝ) (ψ : (Fin N → Space) → ℝ)
    (x : Fin N → Space) : ℝ :=
  ∑ i, ∑ k, fderiv ℝ ψ x (Pi.single i (EuclideanSpace.single k 1)) ^ 2 / (2 * mass i)

noncomputable def Particles.energy {N : ℕ} (S : Particles N) (ψ : (Fin N → Space) → ℝ) : ℝ :=
  ∫ x, (kinetic S.mass ψ x + S.potential x * ψ x ^ 2)

noncomputable def Particles.groundEnergy {N : ℕ} (S : Particles N) : ℝ :=
  sInf (S.energy '' {ψ | S.IsState ψ})

/-- The Pauli principle for electrons, of which the first `up` have spin up and the rest spin down. -/
def Pauli {N : ℕ} (up : ℕ) (ψ : (Fin N → Space) → ℝ) : Prop :=
  ∀ i j : Fin N, i ≠ j → (i.val < up ↔ j.val < up) → ∀ x, ψ (x ∘ Equiv.swap i j) = -ψ x

/-- The Coulomb energy of electrons at `x`, among nuclei given as (charge, position). -/
noncomputable def coulomb {N : ℕ} (nuclei : List (ℝ × Space)) (x : Fin N → Space) : ℝ :=
  ∑ i, ((∑ j ∈ Finset.Iio i, 1 / ‖x i - x j‖) - (nuclei.map fun n => n.1 / ‖x i - n.2‖).sum)

/-- The Coulomb repulsion of the nuclei, with each pair counted once. -/
noncomputable def nuclearRepulsion : List (ℝ × Space) → ℝ
  | [] => 0
  | n :: rest => (rest.map fun m => n.1 * m.1 / ‖n.2 - m.2‖).sum + nuclearRepulsion rest

/-- `N` electrons, `up` of them with spin up, among fixed nuclei. -/
noncomputable def molecule (N up : ℕ) (nuclei : List (ℝ × Space)) : Particles N where
  mass _ := 1
  potential x := coulomb nuclei x + nuclearRepulsion nuclei
  Allowed := Pauli up

/-- The same particles, with a further condition on their wave function. -/
def Particles.restrict {N : ℕ} (S : Particles N) (P : ((Fin N → Space) → ℝ) → Prop) : Particles N :=
  { S with Allowed := fun ψ => S.Allowed ψ ∧ P ψ }

/-- The same particles, with `V` added to their potential energy. -/
def Particles.perturb {N : ℕ} (S : Particles N) (V : (Fin N → Space) → ℝ) : Particles N :=
  { S with potential := fun x => S.potential x + V x }

/-- The energy levels, by the min-max principle. They are counted from 0, with multiplicity. -/
noncomputable def Particles.level {N : ℕ} (S : Particles N) (k : ℕ) : ℝ :=
  sInf {E | ∃ ψ : Fin (k + 1) → (Fin N → Space) → ℝ, ∀ c : Fin (k + 1) → ℝ, ∑ a, c a ^ 2 = 1 →
    S.IsState (∑ a, c a • ψ a) ∧ S.energy (∑ a, c a • ψ a) ≤ E}

noncomputable def mean {N : ℕ} (f ψ : (Fin N → Space) → ℝ) : ℝ :=
  ∫ x, f x * ψ x ^ 2

/-- The value of `A` in the ground state, or its least value if there are several: the lower limit of
`A ψ` as the energy of `ψ` tends to the lowest. -/
noncomputable def Particles.groundValue {N : ℕ} (S : Particles N) (A : ((Fin N → Space) → ℝ) → ℝ) : ℝ :=
  sSup {a | ∃ ε > 0, ∀ ψ, S.IsState ψ → S.energy ψ ≤ S.groundEnergy + ε → a ≤ A ψ}

/-- The change in the energy of electrons at `x` when a point charge `Z` at `p` is spread evenly over a
ball of radius `a`. -/
noncomputable def spreadCharge {N : ℕ} (Z : ℝ) (p : Space) (a : ℝ) (x : Fin N → Space) : ℝ :=
  ∑ i, if ‖x i - p‖ < a then Z / ‖x i - p‖ - Z * (3 * a ^ 2 - ‖x i - p‖ ^ 2) / (2 * a ^ 3) else 0

noncomputable def nuclei : List (ℝ × Space) :=
  [(6, !₂[-3.357, -0.052, 0]), (8, !₂[-0.901, 0.94, 0]), (6, !₂[1.013, -0.947, 0]),
   (7, !₂[3.473, 0.157, 0]), (1, !₂[-3.697, -1.213, 1.684]), (1, !₂[-3.697, -1.213, -1.684]),
   (1, !₂[-4.641, 1.554, 0]), (1, !₂[0.808, -2.147, -1.69]), (1, !₂[0.808, -2.147, 1.69]),
   (1, !₂[3.689, 1.27, 1.546]), (1, !₂[3.689, 1.27, -1.546])]

noncomputable def quantity : ℝ :=
  ((molecule 34 17 nuclei).perturb (spreadCharge 8 !₂[-0.901, 0.94, 0] 0.0000571)).groundEnergy
    - (molecule 34 17 nuclei).groundEnergy

def Claim (bound : ℝ) : Prop :=
  bound ≤ quantity
```

## Numerical facts

These assertions were checked in ball arithmetic. The proof assumes them, as the proposition `Facts` about exact real numbers, with their definitions in the namespace `Numerics`. A body of `...` stands for an array in the certificate.

```python
bits = 128
def size() -> Nat: ...
def node(t: Nat) -> Real: ...
def cf(k: Nat, j: Nat) -> Real: ...
def feat(i: Nat, l: Nat, m: Nat) -> Real: ...
def tv(m: Nat) -> Real: ...
def Ub(i: Nat) -> Real: ...
def mu() -> Real: ...
def cc() -> Real: ...
def ff(t: Nat, k: Nat) -> Real: ...
def Pd(t: Nat, k: Nat) -> Real: ...
def p1(t: Nat) -> Real: ...
n = size()
def kn(i: Nat) -> Real:
    return node(16 * i)
assert 0 < n and node(0) == 0 and 0 <= mu() and 0 < cc()
assert all(node(t) < node(t + 1) for t in range(16 * n))

# Monomial coefficients of the two splines on each cell.
@table(2, n, 6)
def co(k: Nat, i: Nat, m: Nat) -> Real:
    return sum((cf(k, j) * (choose(4, m) * (-1) ** m * (kn(j + 1) ** 2) ** (4 - m)) if i <= j else 0) for j in range(n))
def ce(k: Nat, i: Nat, m: Nat) -> Real:
    g = co(0, i, m)
    f = co(1, i, m)
    return ((0 if m == 0 else (2 * real(m) - 1) * co(0, i, m - 1) + co(1, i, m - 1) / 2) if k == 0 else
        g + f / 2 if k == 1 else -real(m) * (2 * real(m) + 1) / 2 * ((3 + 2 * real(m)) * g + f) if k == 2 else
        f if k == 3 else g if k == 4 else (2 * real(m) + 1) * g if k == 6 else f + g / 2 if k == 8 else 0)
def cd(k: Nat, i: Nat, m: Nat) -> Real:
    g = co(0, i, m)
    f = co(1, i, m)
    return -8 * (g + f) if k == 2 else g if k == 5 else g + 2 * f if k == 7 else 0
@table(9, n, 11)
def CC(k: Nat, i: Nat, m: Nat) -> Real:
    return ce(k, i, m // 2) if m % 2 == 0 else cd(k, i, m // 2)
def pv(k: Nat, i: Nat, r: Real) -> Real:
    return sum(CC(k, i, m) * r ** m for m in range(11))
def rad(k: Nat, i: Nat, r: Real, h: Real) -> Real:
    return sum(abs(sum(CC(k, i, m) * choose(m, d + 1) * r ** (m - (d + 1)) for m in range(11))) * h ** (d + 1) for d in range(10))
def plo(k: Nat, i: Nat, l: Real, u: Real) -> Real:
    return pv(k, i, (l + u) / 2) - rad(k, i, (l + u) / 2, (u - l) / 2)
@table(9, n)
def lo(k: Nat, i: Nat) -> Real:
    return plo(k, i, kn(i), kn(i + 1))
@table(9, n)
def hi(k: Nat, i: Nat) -> Real:
    return 2 * pv(k, i, (kn(i) + kn(i + 1)) / 2) - lo(k, i)
assert all(0 < lo(3, i) + 0.000001 and 0 < lo(1, i) + 0.00000025 for i in range(n))

# The radial Riccati certificates.
@table(16 * n)
def AA(t: Nat) -> Real:
    return plo(0, t // 16, node(t), node(t + 1)) + 0.00000025 * node(t) ** 2
@table(16 * n)
def BB(t: Nat) -> Real:
    return plo(1, t // 16, node(t), node(t + 1)) + 0.00000025
@table(n)
def QQ(i: Nat) -> Real:
    return sum(tv(m) * feat(i, 0, m) for m in range(16)) - sum(feat(i, l, m) * feat(i, l, m) for l in range(4) for m in range(16)) / 2 - Ub(i) + mu()
@table(16 * n)
def DD(t: Nat) -> Real:
    l = node(t)
    u = node(t + 1)
    return plo(2, t // 16, l, u) + 0.00000003125 + min(QQ(t // 16) * l ** 2, QQ(t // 16) * u ** 2) - cc() * (8 * u * max(0, 1 - l / 0.0000571) ** 2 * (1 + u / 0.0001142))
def PP(t: Nat, a: Nat, b: Nat) -> Real:
    return Pd(t, a * (a + 1) // 2 + b) if b <= a else Pd(t, b * (b + 1) // 2 + a)
def MM(t: Nat, e: Nat, a: Nat, b: Nat) -> Real:
    return ((AA(t) if b == 7 else 0) if a == 7 else -2 * PP(e, a, 6) if b == 7 else
        ((DD(t) if a == 6 else 0) - 2 * sum(PP(e, a, k) * ff(t, k) for k in range(6)) if b == 6 else 0) - (PP(t + 1, a, b) - PP(t, a, b)) / (node(t + 1) - node(t)))
assert 0 <= lo(6, 0) + lo(3, 0) / 2 and 0 <= DD(0) and PP(1, 6, 6) <= 0 and p1(1) <= 0 and 0 <= p1(16 * n)
assert psd(7, lambda a, b: PP(16 * n, a, b) + (1 if a == b and a < 6 else 0))
assert all(0 < AA(t + 1) and 0 <= BB(t + 1) and p1(t + 1 + e) ** 2 <= AA(t + 1) * (DD(t + 1) + 2 * BB(t + 1) - (p1(t + 2) - p1(t + 1)) / (node(t + 2) - node(t + 1)))
    and psd(8, lambda a, b: MM(t + 1, t + 1 + e, a, b)) for t in range(16 * n - 1) for e in range(2))

# The other nuclei, relative to the oxygen.
@table(10)
def nZ(k: Nat) -> Real:
    return 6 if k < 2 else 7 if k == 2 else 1
@table(10)
def nX(k: Nat) -> Real:
    return -2.456 if k == 0 else 1.914 if k == 1 else 4.374 if k == 2 else -2.796 if k < 5 else -3.74 if k == 5 else 1.709 if k < 8 else 4.59
@table(10)
def nY(k: Nat) -> Real:
    return -0.992 if k == 0 else -1.887 if k == 1 else -0.783 if k == 2 else -2.153 if k < 5 else 0.614 if k == 5 else -3.087 if k < 8 else 0.33
@table(10)
def nW(k: Nat) -> Real:
    return 0 if k < 3 else 1.684 if k == 3 else -1.684 if k == 4 else 0 if k == 5 else -1.69 if k == 6 else 1.69 if k == 7 else 1.546 if k == 8 else -1.546
def nrm(x: Real, y: Real, z: Real) -> Real:
    return sqrt(x * x + y * y + z * z)
@table(n, 10)
def be(i: Nat, k: Nat) -> Real:
    a = (kn(i) ** 2 - nrm(nX(k), nY(k), nW(k)) ** 2) / 2
    b = (kn(i + 1) ** 2 - nrm(nX(k), nY(k), nW(k)) ** 2) / 2
    return max(max(lo(4, i) * a, lo(4, i) * b), max(hi(4, i) * a, hi(4, i) * b))
def ut(a: Real, b: Real, d: Real, w: Real) -> Real:
    l = 1 / (d + w)
    u = 1 / max(d - w, 0.001)
    return max(a * l, a * u) + max(b * l ** 3, b * u ** 3)
def ubox(d: Nat, i: Nat, x: Real, y: Real, z: Real, w: Real) -> Nat:
    return (1 if d == 0 else
        0 if nrm(x, y, z) + 1.7321 * w < kn(i) or kn(i + 1) < nrm(x, y, z) - 1.7321 * w
            or sum(nZ(k) * ut(hi(8, i), be(i, k), nrm(x - nX(k), y - nY(k), z - nW(k)), 1.7321 * w) for k in range(10)) <= Ub(i) else
        sum(ubox(d - 1, i, x + (a * w - w / 2), y + (b * w - w / 2), z + (c * w - w / 2), w / 2) for a in range(2) for b in range(2) for c in range(2)))
assert all(kn(n) + 0.001 <= nrm(nX(k), nY(k), nW(k)) for k in range(10))
assert all(ubox(24, i, 0, 0, 0, kn(i + 1)) == 0 for i in range(n))

# The pair kernel.
@table(n, 2)
def gv(i: Nat, e: Nat) -> Real:
    return pv(5, i, kn(i + e))
def tau(i: Nat, j: Nat) -> Real:
    s = lo(6, i) if j <= i + 1 else (gv(j, 0) - gv(i, 1)) / (kn(j) - kn(i + 1))
    return lo(6, i) if i == j else s - max(0, s - lo(6, i)) * (kn(i + 1) - kn(i)) / (kn(j) - kn(i)) - max(0, s - lo(6, j)) * (kn(j + 1) - kn(j)) / (kn(j + 1) - kn(i + 1))
def kk(i: Nat, j: Nat, l: Nat) -> Real:
    return sum(feat(i, l, m) * feat(j, l, m) for m in range(16))
def cub(a: Real, b: Real, c: Real, d: Real, y: Real, w: Real) -> Real:
    return a + y * (b + y * (c + y * d)) + w * (abs(b + y * (2 * c + 3 * y * d)) + w * (abs(c + 3 * y * d) + w * abs(d)))
def ptest(A: Real, B: Real, el: Real, eh: Real, q: Real, k: Real, yl: Real, yh: Real) -> Nat:
    s = k * sqrt(eh + q * yh)
    a = A - s
    b = B - s * q
    return 0 if k <= 0 or (0 <= a and 0 <= b) or 0 < min(a * el, a * eh) + min(b * yl, b * yh) - 1e-90 else 1
def pbox(m: Nat, A: Real, B: Real, el: Real, eh: Real, q: Real, a: Real, b: Real, c: Real, d: Real, y: Real, w: Real) -> Nat:
    return (1 if m == 0 else 0 if ptest(A, B, el, eh, q, cub(a, b, c, d, y, w), y - w, y + w) == 0 else
        sum(pbox(m - 1, A, B, el, eh, q, a, b, c, d, y + (e * w - w / 2), w / 2) for e in range(2)))
@table(n)
def hl(i: Nat) -> Real:
    return 0 if i == 0 else lo(7, i) + 0.000002 * kn(i)
def pA(i: Nat, j: Nat) -> Real:
    return lo(3, i) + lo(3, j) + 0.000002 + tau(i, j)
def pair(i: Nat, j: Nat) -> Nat:
    a = kk(i, j, 0)
    b = kk(i, j, 1)
    c = kk(i, j, 2)
    d = kk(i, j, 3)
    return pbox(24, pA(i, j), kn(j) * hl(i) + kn(i) * hl(j), (0 if i == j else kn(j) - kn(i + 1)) ** 2, (kn(j + 1) - kn(i)) ** 2, 2 * kn(i + 1) * kn(j + 1),
        a + b + c + d, -b - 3 * c - 6 * d, 1.5 * c + 7.5 * d, -2.5 * d, 1, 1)
assert all(0 <= hl(i) for i in range(n))
assert all(0 <= pA(i, j) and pair(i, j) == 0 for j in range(n) for i in range(j + 1))
total = 34 * (mu() + 0.009248) + sum(tv(m) ** 2 for m in range(16)) / 2 + 2 * sum(ff(t + 1, k) ** 2 / node(t + 1) ** 2 * (node(t + 2) - node(t + 1)) for k in range(6) for t in range(16 * n - 1))
assert show(total / cc()) <= 0.0000162293180
assert 1 < kn(n)
```

The certificate's arrays, by value or by size: size = 4219; node: 67505; cf: 2 × 4219; feat: 4219 × 4 × 16; tv: 16; Ub: 4219; mu = 0.242241455078125; cc = 191693682.696348; ff: 67504 × 6; Pd: 67505 × 28; p1: 67505.

The calls to `show` printed:

```text
[1.622931775043757370126387e-5 +/- 7.83e-31]
```

## Proof

Comments that start with `-->` or `/->` are Lean's own output: what is new in the first goal and its hypotheses before the next tactic, apart from very long entries. In them, … is a subterm that hasn't changed since that goal or hypothesis was last shown.

```lean
set_option maxHeartbeats 1000000
open MeasureTheory Filter Topology Function
noncomputable section
namespace W
section

abbrev Cf (N : ℕ) := Fin N → Space
variable {N : ℕ}
instance haarCf : (volume : Measure (Cf N)).IsAddHaarMeasure := Measure.pi.isAddHaarMeasure _
abbrev Ix (N : ℕ) := Fin N × Fin 3
def ee (a : Ix N) : Cf N := Pi.single a.1 (EuclideanSpace.single a.2 1)
def D (v : Cf N) (f : Cf N → ℝ) (x : Cf N) : ℝ := fderiv ℝ f x v
abbrev Sm (f : Cf N → ℝ) := ContDiff ℝ (⊤ : ℕ∞) f
abbrev C1 (f : Cf N → ℝ) := ContDiff ℝ 1 f
abbrev LI (f : Cf N → ℝ) := LocallyIntegrable f
structure Ts (f : Cf N → ℝ) : Prop where
  d : ContDiff ℝ 1 f
  s : HasCompactSupport f
structure Cc (f : Cf N → ℝ) : Prop where
  c : Continuous f
  s : HasCompactSupport f
variable {f g u V V' : Cf N → ℝ} {v x : Cf N}
lemma Sm.c1 (h : Sm f) : ContDiff ℝ 1 f := h.of_le (by simp)
lemma Sm.D (h : Sm f) (v) : Sm (D v f) := (h.fderiv_right (by simp)).clm_apply contDiff_const
lemma contD (h : ContDiff ℝ 1 f) (v) : Continuous (D v f) := (h.continuous_fderiv (by simp)).clm_apply continuous_const
lemma Ts.cc (h : Ts f) : Cc f := ⟨h.d.continuous, h.s⟩
lemma Ts.D (h : Ts f) (v) : Cc (D v f) := ⟨contD h.d v, h.s.fderiv_apply ℝ v⟩
lemma Cc.i (h : Cc f) : Integrable f := h.c.integrable_of_hasCompactSupport h.s
lemma Cc.ml (h : Cc f) (hg : Continuous g) : Cc fun x => g x * f x := ⟨hg.mul h.c, h.s.mul_left⟩
lemma Cc.mul (h : Cc f) (hg : Cc g) : Cc fun x => f x * g x := hg.ml h.c
lemma Cc.sq (h : Cc f) : Cc fun x => f x ^ 2 := by simpa [pow_two] using h.mul h
lemma Cc.sub (h : Cc f) (hg : Cc g) : Cc fun x => f x - g x := ⟨h.c.sub hg.c, h.s.sub hg.s⟩
lemma Cc.li (h : Cc f) (hV : LI V) : Integrable fun x => V x * f x := hV.integrable_smul_right_of_hasCompactSupport h.c h.s
lemma Ts.ml (h : Ts f) (hg : ContDiff ℝ 1 g) : Ts fun x => g x * f x := ⟨hg.mul h.d, h.s.mul_left⟩
lemma Ts.sm (h : Ts f) (c : ℝ) : Ts fun x => c * f x := h.ml contDiff_const
lemma Ts.sq (h : Ts f) : Ts fun x => f x ^ 2 := by simpa [pow_two] using h.ml h.d
lemma Ts.add (h : Ts f) (hg : Ts g) : Ts fun x => f x + g x := ⟨h.d.add hg.d, h.s.add hg.s⟩
lemma Ts.sub (h : Ts f) (hg : Ts g) : Ts fun x => f x - g x := ⟨h.d.sub hg.d, h.s.sub hg.s⟩
lemma Ts.sum {ι} (s : Finset ι) {f : ι → Cf N → ℝ} (h : ∀ i, Ts (f i)) : Ts fun x => ∑ i ∈ s, f i x := by
  classical
  induction s using Finset.induction with
  --> ⊢ Ts fun x => ∑ i ∈ ∅, f i x
  | empty => simp; /-> ⊢ Ts fun x => 0 -/ exact ⟨contDiff_const, HasCompactSupport.zero⟩
  --> a : ι;  ha : a ∉ s;  ih : Ts fun x => ∑ i ∈ s, f i x  ⊢ Ts fun x => ∑ i ∈ insert a s, f i x
  | insert a s ha ih => simpa [Finset.sum_insert ha] using (h a).add ih
lemma lineD (h : ContDiff ℝ 1 f) (x v : Cf N) (t : ℝ) : HasDerivAt (fun t : ℝ => f (x + t • v)) (D v f (x + t • v)) t := by
  have : HasDerivAt (fun t : ℝ => x + t • v) v t := by simpa using ((hasDerivAt_id t).smul_const v).const_add x
  exact (h.differentiable_one _).hasFDerivAt.comp_hasDerivAt t this
lemma line0 (h : ContDiff ℝ 1 f) (x v : Cf N) : HasDerivAt (fun t : ℝ => f (x + t • v)) (D v f x) 0 := by simpa using lineD h x v 0
lemma D_of (h : ContDiff ℝ 1 f) {d} (hd : HasDerivAt (fun t : ℝ => f (x + t • v)) d 0) : D v f x = d := (line0 h x v).unique hd
lemma D_add (h : ContDiff ℝ 1 f) (hg : ContDiff ℝ 1 g) : D v (fun x => f x + g x) x = D v f x + D v g x := D_of (h.add hg) ((line0 h x v).add (line0 hg x v))
lemma D_sub (h : ContDiff ℝ 1 f) (hg : ContDiff ℝ 1 g) : D v (fun x => f x - g x) x = D v f x - D v g x := D_of (h.sub hg) ((line0 h x v).sub (line0 hg x v))
lemma D_mul (h : ContDiff ℝ 1 f) (hg : ContDiff ℝ 1 g) : D v (fun x => f x * g x) x = D v f x * g x + f x * D v g x := by
  simpa using D_of (h.mul hg) ((line0 h x v).mul (line0 hg x v))
@[simp] lemma D_const (c : ℝ) : D v (fun _ => c) x = 0 := by simp [D]
lemma D_sm (h : ContDiff ℝ 1 f) (c : ℝ) : D v (fun x => c * f x) x = c * D v f x := by simp [D_mul contDiff_const h]
lemma D_sq (h : ContDiff ℝ 1 f) : D v (fun x => f x ^ 2) x = 2 * f x * D v f x := by simp only [pow_two, D_mul h h]; /-> ⊢ D v f x * f x + f x * D v f x = 2 * f x * D v f x -/ ring
lemma D_sum {ι} (s : Finset ι) {f : ι → Cf N → ℝ} (h : ∀ i, ContDiff ℝ 1 (f i)) : D v (fun x => ∑ i ∈ s, f i x) x = ∑ i ∈ s, D v (f i) x :=
  D_of (ContDiff.sum fun i _ => h i) (HasDerivAt.fun_sum fun i _ => line0 (h i) x v)
lemma ibp (h : ContDiff ℝ 1 f) (hg : Ts g) (v) : ∫ x, f x * D v g x = - ∫ x, D v f x * g x :=
  integral_mul_fderiv_eq_neg_fderiv_mul_of_integrable (hg.cc.ml (contD h v)).i ((hg.D v).ml h.continuous).i (hg.cc.ml h.continuous).i
    (fun x _ => h.differentiable_one x) (fun x _ => hg.d.differentiable_one x)

/-- integrable, with a given integral -/
structure HI (f : Cf N → ℝ) (a : ℝ) : Prop where
  i : Integrable f
  e : ∫ x, f x = a
lemma hI (h : Integrable f) : HI f (∫ x, f x) := ⟨h, rfl⟩
lemma HI.add {a b} (h : HI f a) (k : HI g b) : HI (fun x => f x + g x) (a+b) := ⟨h.i.add k.i, by rw [integral_add h.i k.i, h.e, k.e]⟩
lemma HI.sub {a b} (h : HI f a) (k : HI g b) : HI (fun x => f x - g x) (a-b) := ⟨h.i.sub k.i, by rw [integral_sub h.i k.i, h.e, k.e]⟩
lemma HI.sm {a} (h : HI f a) (c : ℝ) : HI (fun x => c * f x) (c*a) := ⟨h.i.const_mul c, by rw [integral_const_mul, h.e]⟩
lemma HI.sum {ι} (s : Finset ι) {f : ι → Cf N → ℝ} {a : ι → ℝ} (h : ∀ i, HI (f i) (a i)) : HI (fun x => ∑ i ∈ s, f i x) (∑ i ∈ s, a i) := …  -- left out, as it's much like another proof
lemma HI.cg {a b} (h : HI f a) (k : ∀ x, f x = g x) (e : a = b) : HI g b := by rwa [← funext k, ← e]
lemma HI.le {a b} (h : HI f a) (k : HI g b) (e : ∀ x, f x ≤ g x) : a ≤ b := by rw [← h.e, ← k.e]; exact integral_mono h.i k.i e
lemma HI.eq {a b} (h : HI f a) (k : HI g b) (e : ∀ x, f x = g x) : a = b := by rw [← h.e, ← k.e]; /-> ⊢ ∫ (x : Cf N), f x = ∫ (x : Cf N), g x -/ simp only [e]

def L2 (f : Cf N → ℝ) := ∫ x, f x ^ 2
lemma L2_nn (f : Cf N → ℝ) : 0 ≤ L2 f := integral_nonneg fun _ => sq_nonneg _
lemma Cc.l2 (h : Cc f) : HI (fun x => f x ^ 2) (L2 f) := hI h.sq.i
def kt (f g : Cf N → ℝ) (x : Cf N) := ∑ a, D (ee a) f x * D (ee a) g x
def B (V f g : Cf N → ℝ) := ∫ x, (1/2 * kt f g x + V x * (f x * g x))
def H1 (f : Cf N → ℝ) := B (fun _ => 1) f f
lemma li1 (c : ℝ) : LI (fun _ : Cf N => c) := locallyIntegrable_const c
lemma hB (hV : LI V) (h : Ts f) (k : Ts g) : HI (fun x => 1/2 * kt f g x + V x * (f x * g x)) (B V f g) :=
  hI (((integrable_finset_sum _ fun a _ => ((h.D (ee a)).mul (k.D (ee a))).i).const_mul _).add ((h.cc.mul k.cc).li hV))
lemma B_self (hV : LI V) (h : Ts f) : B V f f = 1/2 * ∑ a, L2 (D (ee a) f) + ∫ x, V x * f x ^ 2 :=
  (hB hV h h).eq (((HI.sum _ fun a => (h.D (ee a)).l2).sm _).add (hI (h.cc.sq.li hV))) (by simp [kt, pow_two])
lemma H1_eq (h : Ts f) : H1 f = 1/2 * ∑ a, L2 (D (ee a) f) + L2 f := by rw [H1, B_self (li1 1) h]; /-> ⊢ 1 / 2 * ∑ a, L2 (D (ee a) f) + ∫ (x : Cf N), 1 * f x ^ 2 = 1 / 2 * ∑ a, L2 (D (ee a) f) + L2 f -/ simp [L2]
lemma L2_le (h : Ts f) : L2 f ≤ H1 f := by
  have : 0 ≤ ∑ a, L2 (D (ee a) f) := Finset.sum_nonneg fun _ _ => L2_nn _
  linarith [H1_eq h]
lemma H1_nn (h : Ts f) : 0 ≤ H1 f := (L2_nn f).trans (L2_le h)
lemma L2D_le (h : Ts f) (a) : L2 (D (ee a) f) ≤ 2 * H1 f := by
  have := Finset.single_le_sum (fun a _ => L2_nn (D (ee a) f)) (Finset.mem_univ a)
  --> this : L2 (D (ee a) f) ≤ ∑ x, L2 (D (ee x) f)
  linarith [H1_eq h, L2_nn f]
lemma B_comm (V f g : Cf N → ℝ) : B V f g = B V g f := by simp [B, kt, mul_comm]
lemma B_add (hV : LI V) (hu : Ts u) (h : Ts f) (k : Ts g) : B V u (fun x => f x + g x) = B V u f + B V u g :=
  (hB hV hu (h.add k)).eq ((hB hV hu h).add (hB hV hu k)) fun x => by simp only [kt, D_add h.d k.d, mul_add, Finset.sum_add_distrib]; /-> ⊢ 1 / 2 * ∑ x_1, D (ee x_1) u x * D (ee x_1) f x + 1 / 2 * ∑ x_1, D (ee x_1) u x * D (ee x_1) g x + (V x * (u x * f x) + V x * (u x * g x)) = 1 / 2 * ∑ x_1, D (ee x_1) u x * D (ee x_1) f x + V x * (u x * f x) + (1 / 2 * ∑ x_1, D (ee x_1) u x * D (ee x_1) g x + V x * (u x * g x)) -/ ring
lemma B_sm (h : Ts f) (c : ℝ) : B V u (fun x => c * f x) = c * B V u f := by
  simp only [B, ← integral_const_mul, kt, D_sm h.d, mul_left_comm _ c, ← Finset.mul_sum, ← mul_add]
lemma B_sm2 (h : Ts f) (c : ℝ) : B V (fun x => c * f x) (fun x => c * f x) = c^2 * B V f f := by rw [B_sm h, B_comm, B_sm h]; /-> ⊢ c * (c * B V f f) = c ^ 2 * B V f f -/ ring
lemma B_sub (hV : LI V) (hu : Ts u) (h : Ts f) (k : Ts g) : B V u (fun x => f x - g x) = B V u f - B V u g := by
  have := B_add hV hu (h.sub k) k; simp only [sub_add_cancel] at this; /-> this : (B V u fun x => f x) = (B V u fun x => f x - g x) + B V u g -/ linarith
lemma B_sum {ι} (s : Finset ι) {f : ι → Cf N → ℝ} (hV : LI V) (hu : Ts u) (h : ∀ i, Ts (f i)) : B V u (fun x => ∑ i ∈ s, f i x) = ∑ i ∈ s, B V u (f i) := by
  classical
  induction s using Finset.induction with
  --> ⊢ (B V u fun x => ∑ i ∈ ∅, f i x) = ∑ i ∈ ∅, B V u (f i)
  | empty => simp [B, kt]
  --> a : ι;  ha : a ∉ s;  ih : (B V u fun x => ∑ i ∈ s, f i x) = ∑ i ∈ s, B V u (f i)
  --> ⊢ (B V u fun x => ∑ i ∈ insert a s, f i x) = ∑ i ∈ insert a s, B V u (f i)
  | insert a s ha ih => simp only [Finset.sum_insert ha]; /-> ⊢ (B V u fun x => f a x + ∑ i ∈ s, f i x) = B V u (f a) + ∑ i ∈ s, B V u (f i) -/ rw [B_add hV hu (h a) (Ts.sum s h), ih]
lemma B_quad (hV : LI V) (h : Ts f) (k : Ts g) (t : ℝ) : B V (fun x => f x + t * g x) (fun x => f x + t * g x) = B V f f + 2 * t * B V f g + t^2 * B V g g := by
  rw [B_add hV (h.add (k.sm t)) h (k.sm t), B_sm k, B_comm V _ f, B_comm V _ g, B_add hV h h (k.sm t), B_add hV k h (k.sm t), B_sm k, B_sm k, B_comm V g f]; /-> ⊢ B V f f + t * B V f g + t * (B V f g + t * B V g g) = B V f f + 2 * t * B V f g + t ^ 2 * B V g g -/ ring
lemma disc {a b c : ℝ} (h : ∀ t, 0 ≤ a + 2*t*b + t^2*c) : b^2 ≤ a*c := …  -- left out, as it's much like another proof
lemma B_one (hV : LI V) (h : Ts f) (k : Ts g) : B V f g = B (fun _ => 1) f g + ∫ x, (V x - 1) * (f x * g x) :=
  (hB hV h k).eq ((hB (li1 1) h k).add (hI ((h.cc.mul k.cc).li (V := fun x => V x - 1) (hV.sub (li1 1))))) fun x => by ring

structure Kato (V : Cf N → ℝ) : Prop where
  l : LI V
  b : ∃ C > 0, ∀ f g, Ts f → Cc g → (∫ x, V x * (f x * g x))^2 ≤ C * H1 f * L2 g
lemma LI.sm (h : LI V) (c : ℝ) : LI fun x => c * V x := LocallyIntegrable.smul h c
lemma Kato.add (h : Kato V) (k : Kato V') : Kato fun x => V x + V' x := by
  obtain ⟨a, ha, A⟩ := h.b; obtain ⟨b, hb, B⟩ := k.b
  --> a : ℝ;  ha : a > 0
  --> A : ∀ (f g : Cf N → ℝ), Ts f → Cc g → (∫ (x : Cf N), V x * (f x * g x)) ^ 2 ≤ a * H1 f * L2 g;  b : ℝ
  --> hb : b > 0
  --> B : ∀ (f g : Cf N → ℝ), Ts f → Cc g → (∫ (x : Cf N), V' x * (f x * g x)) ^ 2 ≤ b * H1 f * L2 g
  refine ⟨h.l.add k.l, 2*a+2*b, by positivity, fun f g hf hg => ?_⟩
  --> f g : Cf N → ℝ;  hf : Ts f;  hg : Cc g
  --> ⊢ (∫ (x : Cf N), (V x + V' x) * (f x * g x)) ^ 2 ≤ (2 * a + 2 * b) * H1 f * L2 g
  simp only [add_mul]; rw [integral_add ((hf.cc.mul hg).li h.l) ((hf.cc.mul hg).li k.l)]
  --> ⊢ ((∫ (a : Cf N), V a * (f a * g a)) + ∫ (a : Cf N), V' a * (f a * g a)) ^ 2 ≤ 2 * a * H1 f * L2 g + 2 * b * H1 f * L2 g
  refine add_sq_le.trans ?_; /-> ⊢ 2 * ((∫ (a : Cf N), V a * (f a * g a)) ^ 2 + (∫ (a : Cf N), V' a * (f a * g a)) ^ 2) ≤ … -/ linarith [A f g hf hg, B f g hf hg]
lemma Kato.sm (h : Kato V) (c : ℝ) : Kato fun x => c * V x := by
  obtain ⟨a, ha, A⟩ := h.b
  --> a : ℝ;  ha : a > 0
  --> A : ∀ (f g : Cf N → ℝ), Ts f → Cc g → (∫ (x : Cf N), V x * (f x * g x)) ^ 2 ≤ a * H1 f * L2 g
  refine ⟨h.l.sm c, (c^2+1)*a, by positivity, fun f g hf hg => ?_⟩
  --> f g : Cf N → ℝ;  hf : Ts f;  hg : Cc g
  --> ⊢ (∫ (x : Cf N), c * V x * (f x * g x)) ^ 2 ≤ (c ^ 2 + 1) * a * H1 f * L2 g
  simp only [mul_assoc, integral_const_mul, mul_pow] at A ⊢
  --> A : ∀ (f g : Cf N → ℝ), Ts f → Cc g → (∫ (x : Cf N), V x * (f x * g x)) ^ 2 ≤ a * (H1 f * L2 g)
  --> ⊢ c ^ 2 * (∫ (a : Cf N), V a * (f a * g a)) ^ 2 ≤ (c ^ 2 + 1) * (a * (H1 f * L2 g))
  exact mul_le_mul (by linarith) (A f g hf hg) (sq_nonneg _) (by positivity)
lemma Kato.sub (h : Kato V) (k : Kato V') : Kato fun x => V x - V' x := by simpa [sub_eq_add_neg] using h.add (k.sm (-1))
lemma li_of (h : ∀ f, Ts f → Integrable fun x => V x * f x ^ 2) : LI V := by
  intro x
  --> x : Cf N  ⊢ IntegrableAtFilter V (𝓝 x) volume
  let b : ContDiffBump x := ⟨1, 2, by norm_num, by norm_num⟩
  refine ⟨_, Metric.closedBall_mem_nhds x one_pos, (h b ⟨b.contDiff, b.hasCompactSupport⟩).integrableOn.congr_fun (fun y hy => ?_) measurableSet_closedBall⟩
  --> y : Cf N;  hy : y ∈ Metric.closedBall x 1  ⊢ (fun x_1 => V x_1 * ↑b x_1 ^ 2) y = V y
  simp [b.one_of_mem_closedBall hy]
lemma kato_of (m : Measurable V) {C : ℝ} (hC : 0 < C) (h : ∀ f, Ts f → Integrable (fun x => V x ^ 2 * f x ^ 2) ∧ ∫ x, V x ^ 2 * f x ^ 2 ≤ C * H1 f) : Kato V := by
  have l : LI V := ((li_of fun f hf => (h f hf).1).add (li1 1)).mono m.aestronglyMeasurable (ae_of_all _ fun x => by
    --> x : Cf N  ⊢ ‖V x‖ ≤ ‖((fun x => V x ^ 2) + fun x => 1) x‖
    refine le_trans ?_ (le_abs_self _); show |V x| ≤ V x ^ 2 + 1; nlinarith [sq_abs (V x), sq_nonneg (|V x| - 1)])
  refine ⟨l, C, hC, fun f g hf hg => (disc fun t => ?_).trans (mul_le_mul_of_nonneg_right (h f hf).2 (L2_nn g))⟩
  --> f g : Cf N → ℝ;  hf : Ts f;  hg : Cc g;  t : ℝ
  --> ⊢ 0 ≤ ((∫ (x : Cf N), V x ^ 2 * f x ^ 2) + 2 * t * ∫ (x : Cf N), V x * (f x * g x)) + t ^ 2 * L2 g
  rw [← (((hI (h f hf).1).add ((hI ((hf.cc.mul hg).li l)).sm (2*t))).add (hg.l2.sm (t^2))).e]
  --> ⊢ 0 ≤ ∫ (x : Cf N), V x ^ 2 * f x ^ 2 + 2 * t * (V x * (f x * g x)) + t ^ 2 * g x ^ 2
  exact integral_nonneg fun x => by dsimp; /-> x : Cf N  ⊢ 0 ≤ V x ^ 2 * f x ^ 2 + 2 * t * (V x * (f x * g x)) + t ^ 2 * g x ^ 2 -/ linarith [sq_nonneg (V x * f x + t * g x)]
lemma Kato.const (c : ℝ) : Kato fun _ : Cf N => c := by
  simpa using (kato_of (V := fun _ : Cf N => 1) measurable_const one_pos fun f hf => by simp; exact ⟨hf.cc.sq.i, L2_le hf⟩).sm c
lemma Kato.sum {ι} (s : Finset ι) {f : ι → Cf N → ℝ} (h : ∀ i, Kato (f i)) : Kato fun x => ∑ i ∈ s, f i x := by
  classical
  induction s using Finset.induction with
  --> ⊢ Kato fun x => ∑ i ∈ ∅, f i x
  | empty => simpa using Kato.const 0
  --> a : ι;  ha : a ∉ s;  ih : Kato fun x => ∑ i ∈ s, f i x  ⊢ Kato fun x => ∑ i ∈ insert a s, f i x
  | insert a s ha ih => simpa [Finset.sum_insert ha] using (h a).add ih
lemma Kato.bd (h : Kato V) : ∃ C > 0, ∀ f, Ts f → H1 f ≤ 2 * B V f f + C * L2 f ∧ B V f f ≤ C * H1 f := by
  obtain ⟨C, hC, A⟩ := (h.sub (.const 1)).b
  --> C : ℝ;  hC : C > 0
  --> A : ∀ (f g : Cf N → ℝ), Ts f → Cc g → (∫ (x : Cf N), (V x - 1) * (f x * g x)) ^ 2 ≤ C * H1 f * L2 g
  refine ⟨C+2, by positivity, fun f hf => ?_⟩
  --> f : Cf N → ℝ;  hf : Ts f  ⊢ H1 f ≤ 2 * B V f f + (C + 2) * L2 f ∧ B V f f ≤ (C + 2) * H1 f
  have a := L2_nn f; have b := H1_nn hf
  --> a : 0 ≤ L2 f;  b : 0 ≤ H1 f
  have := abs_le_of_sq_le_sq' (b := (H1 f + C * L2 f)/2) ((A f f hf hf.cc).trans (by linarith [sq_nonneg (H1 f - C * L2 f)])) (by positivity)
  --> this : -((H1 f + C * L2 f) / 2) ≤ ∫ (x : Cf N), (V x - 1) * (f x * f x) ∧ ∫ (x : Cf N), (V x - 1) * (f x * f x) ≤ (H1 f + C * L2 f) / 2
  rw [B_one h.l hf hf, ← H1]
  --> ⊢ H1 f ≤ 2 * (H1 f + ∫ (x : Cf N), (V x - 1) * (f x * f x)) + (C + 2) * L2 f ∧ H1 f + ∫ (x : Cf N), (V x - 1) * (f x * f x) ≤ (C + 2) * H1 f
  constructor <;> nlinarith [this.1, this.2, L2_le hf]

/-- a relative coordinate of particle i -/
structure Rc (i : Fin N) (z : Cf N → Space) : Prop where
  d : ContDiff ℝ 1 z
  t : ∀ x k (t : ℝ), z (x + t • ee (i,k)) = z x + t • EuclideanSpace.single k 1
  n : ∀ᵐ x, z x ≠ 0
variable {i : Fin N} {z : Cf N → Space}
lemma rc1 (i : Fin N) (p : Space) : Rc i fun x => x i - p := by
  refine ⟨by fun_prop, fun x k t => by simp [ee]; abel, ?_⟩
  --> ⊢ ∀ᵐ (x : Cf N), x i - p ≠ 0
  simp only [sub_ne_zero]; /-> ⊢ ∀ᵐ (x : Cf N), x i ≠ p -/ exact Measure.ae_eval_ne (fun _ : Fin N => (volume : Measure Space)) i p
lemma rc2 {i j : Fin N} (h : j ≠ i) : Rc i fun x => x i - x j := by
  refine ⟨by fun_prop, fun x k t => by simp [ee, h]; abel, ?_⟩
  --> ⊢ ∀ᵐ (x : Cf N), x i - x j ≠ 0
  let L : Cf N →ₗ[ℝ] Space := (LinearMap.proj i : Cf N →ₗ[ℝ] Space) - (LinearMap.proj j : Cf N →ₗ[ℝ] Space)
  refine measure_eq_zero_iff_ae_notMem.1 (Measure.addHaar_submodule volume L.ker fun e => ?_)
  --> e : L.ker = ⊤  ⊢ False
  have : ee (i,0) ∈ L.ker := by simp [e]
  simp [L, ee, h] at this
lemma dn2 (y : Space) (k : Fin 3) : HasDerivAt (fun t : ℝ => ‖y + t • EuclideanSpace.single k (1:ℝ)‖^2) (2 * y k) 0 := …  -- left out, as it's much like another proof
lemma n3 (y : Space) : ‖y‖^2 = y 0^2 + y 1^2 + y 2^2 := by simp [EuclideanSpace.norm_sq_eq, Fin.sum_univ_three]
lemma Rc.ck (h : Rc i z) (k) : ContDiff ℝ 1 fun x => z x k := contDiff_euclidean.1 h.d k
lemma Rc.Dk (h : Rc i z) (k l) : D (ee (i,l)) (fun x => z x k) x = if k = l then 1 else 0 := by
  apply D_of (h.ck k); simp only [h.t]
  --> ⊢ HasDerivAt (fun t => (z x + t • EuclideanSpace.single l 1).ofLp k) (if k = l then 1 else 0) 0
  split_ifs with e <;> simp [e, hasDerivAt_const]
  --> e : k = l  ⊢ HasDerivAt (fun t => (z x).ofLp l + t) 1 0
  exact (hasDerivAt_id' _).const_add _
lemma Rc.Dr (h : Rc i z) {G : ℝ → ℝ} {d} (c : ContDiff ℝ 1 fun x => G (‖z x‖^2)) (hd : HasDerivAt G d (‖z x‖^2)) (k) :
    D (ee (i,k)) (fun x => G (‖z x‖^2)) x = d * (2 * z x k) := by
  apply D_of c; simp only [h.t]; /-> ⊢ HasDerivAt (fun t => G (‖z x + t • EuclideanSpace.single k 1‖ ^ 2)) (d * (2 * (z x).ofLp k)) 0 -/ exact hd.comp_of_eq 0 (dn2 _ k) (by simp)
lemma Rc.hardy0 (h : Rc i z) (hf : Ts f) {e : ℝ} (he : 0 < e) : ∃ a ≤ 4 * ∑ k, L2 (D (ee (i,k)) f), HI (fun x => (‖z x‖^2+e)⁻¹ * f x^2) a := by
  have c : ContDiff ℝ 1 fun x => (‖z x‖^2+e)⁻¹ := ((h.d.norm_sq ℝ).add contDiff_const).inv fun x => by positivity
  have I := hI (hf.cc.sq.ml c.continuous).i
  --> I : HI (fun x => (‖z x‖ ^ 2 + e)⁻¹ * f x ^ 2) (∫ (x : Cf N), (‖z x‖ ^ 2 + e)⁻¹ * f x ^ 2)
  refine ⟨_, ?_, I⟩
  --> ⊢ ∫ (x : Cf N), (‖z x‖ ^ 2 + e)⁻¹ * f x ^ 2 ≤ 4 * ∑ k, L2 (D (ee (i, k)) f)
  have J k := ((hI ((hf.sq.D (ee (i,k))).ml (c.mul (h.ck k)).continuous).i).add (hI (hf.cc.sq.ml (contD (c.mul (h.ck k)) (ee (i,k)))).i)).cg (b := 0) (fun _ => rfl) (by rw [ibp (c.mul (h.ck k)) hf.sq]; /-> k : Fin 3  ⊢ (-∫ (x : Cf N), D (ee (i, k)) (fun x => (‖z x‖ ^ 2 + e)⁻¹ * (z x).ofLp k) x * f x ^ 2) + ∫ (x : Cf N), D (ee (i, k)) (fun x => (‖z x‖ ^ 2 + e)⁻¹ * (z x).ofLp k) x * f x ^ 2 = 0 -/ ring)
  --> J : ∀ (k : Fin 3), HI (fun x => (‖z x‖ ^ 2 + e)⁻¹ * (z x).ofLp k * D (ee (i, k)) (fun x => f x ^ 2) x + D (ee (i, k)) (fun x => (‖z x‖ ^ 2 + e)⁻¹ * (z x).ofLp k) x * f x ^ 2) 0
  have := I.le (HI.sum Finset.univ fun k => ((J k).sm 2).add ((hf.D (ee (i,k))).l2.sm 4)) fun x => by
    --> x : Cf N
    --> ⊢ (‖z x‖ ^ 2 + e)⁻¹ * f x ^ 2 ≤ ∑ i_1, (2 * ((‖z x‖ ^ 2 + e)⁻¹ * (z x).ofLp i_1 * D (ee (i, i_1)) (fun x => f x ^ 2) x + D (ee (i, i_1)) (fun x => (‖z x‖ ^ 2 + e)⁻¹ * (z x).ofLp i_1) x * f x ^ 2) + 4 * D (ee (i, i_1)) f x ^ 2)
    have p : 0 < ‖z x‖^2+e := by positivity
    simp only [D_sq hf.d, D_mul c (h.ck _), h.Dk, if_true, h.Dr (G := fun s => (s+e)⁻¹) c ((hasDerivAt_inv p.ne').comp_add_const _ e), Fin.sum_univ_three, ← inv_pow]
    have q : (‖z x‖^2+e)⁻¹^2 * (z x 0^2 + z x 1^2 + z x 2^2) ≤ (‖z x‖^2+e)⁻¹ := by rw [← n3]; field_simp; /-> ⊢ ‖z x‖ ^ 2 ≤ ‖z x‖ ^ 2 + e -/ linarith
    generalize (‖z x‖^2+e)⁻¹ = w at *
    --> w : ℝ;  q : w ^ 2 * ((z x).ofLp 0 ^ 2 + (z x).ofLp 1 ^ 2 + (z x).ofLp 2 ^ 2) ≤ w  ⊢ (long)
    have s k := sq_nonneg (2 * D (ee (i,k)) f x + w * z x k * f x)
    --> s : ∀ (k : Fin 3), 0 ≤ (2 * D (ee (i, k)) f x + w * (z x).ofLp k * f x) ^ 2  ⊢ (long)
    linarith [s 0, s 1, s 2, mul_le_mul_of_nonneg_right q (sq_nonneg (f x))]
  --> this : ∫ (x : Cf N), (‖z x‖ ^ 2 + e)⁻¹ * f x ^ 2 ≤ ∑ i_1, (2 * 0 + 4 * L2 (D (ee (i, i_1)) f))
  rw [Fin.sum_univ_three] at this ⊢
  --> this : … ≤ 2 * 0 + 4 * L2 (D (ee (i, 0)) f) + (2 * 0 + 4 * L2 (D (ee (i, 1)) f)) + (2 * 0 + 4 * L2 (D (ee (i, 2)) f))
  --> ⊢ … ≤ 4 * (L2 (D (ee (i, 0)) f) + L2 (D (ee (i, 1)) f) + L2 (D (ee (i, 2)) f))
  linarith [L2D_le hf (i,0), L2D_le hf (i,1), L2D_le hf (i,2)]
def ep (n : ℕ) : ℝ := 1/(n+1)
lemma ep_pos (n) : 0 < ep n := by unfold ep; positivity
lemma ep_t : Tendsto ep atTop (𝓝 0) := tendsto_one_div_add_atTop_nhds_zero_nat
lemma Rc.hardy1 (h : Rc i z) (hf : Ts f) : Integrable (fun x => (1/‖z x‖)^2 * f x^2) ∧ ∫ x, (1/‖z x‖)^2 * f x^2 ≤ 4 * ∑ k, L2 (D (ee (i,k)) f) := by
  have m := h.d.continuous.measurable; have m' := hf.cc.c.measurable
  --> m : Measurable z;  m' : Measurable f
  have M : AEStronglyMeasurable (fun x => (1/‖z x‖)^2 * f x^2) := Measurable.aestronglyMeasurable (by fun_prop)
  have P : 0 ≤ᵐ[volume] (fun x => (1/‖z x‖)^2 * f x^2) := ae_of_all _ fun x => by dsimp; /-> x : Cf N  ⊢ 0 ≤ (1 / ‖z x‖) ^ 2 * f x ^ 2 -/ positivity
  have : ∫⁻ x, ENNReal.ofReal ((1/‖z x‖)^2 * f x^2) ≤ ENNReal.ofReal (4 * ∑ k, L2 (D (ee (i,k)) f)) := by
    refine le_trans (le_of_eq (lintegral_congr_ae ?_)) ((lintegral_liminf_le (u := atTop) (f := fun n x => ENNReal.ofReal ((‖z x‖^2+ep n)⁻¹ * f x^2)) (fun n => by fun_prop)).trans ?_)
    --> ⊢ (fun x => …) =ᵐ[volume] fun a => liminf (fun i => ENNReal.ofReal ((‖z a‖ ^ 2 + ep i)⁻¹ * f a ^ 2)) atTop
    · filter_upwards [h.n] with x hx
      --> x : Cf N;  hx : z x ≠ 0
      --> ⊢ … = liminf (fun i => ENNReal.ofReal ((‖z x‖ ^ 2 + ep i)⁻¹ * f x ^ 2)) atTop
      refine (Tendsto.liminf_eq (ENNReal.tendsto_ofReal ?_)).symm
      --> ⊢ Tendsto (fun i => (‖z x‖ ^ 2 + ep i)⁻¹ * f x ^ 2) atTop (𝓝 ((1 / ‖z x‖) ^ 2 * f x ^ 2))
      simpa using ((ep_t.const_add (‖z x‖^2)).inv₀ (by simpa using hx)).mul_const (f x^2)
    --> ⊢ liminf (fun i => ∫⁻ (a : Cf N), ENNReal.ofReal ((‖z a‖ ^ 2 + ep i)⁻¹ * f a ^ 2)) atTop ≤ …
    · refine liminf_le_of_frequently_le' (Frequently.of_forall fun n => ?_)
      --> n : ℕ  ⊢ ∫⁻ (a : Cf N), ENNReal.ofReal ((‖z a‖ ^ 2 + ep n)⁻¹ * f a ^ 2) ≤ …
      have := ep_pos n
      --> this : 0 < ep n
      obtain ⟨a, ha, I⟩ := h.hardy0 hf this
      --> a : ℝ;  ha : a ≤ 4 * ∑ k, L2 (D (ee (i, k)) f);  I : HI (fun x => (‖z x‖ ^ 2 + ep n)⁻¹ * f x ^ 2) a
      rw [← ofReal_integral_eq_lintegral_ofReal I.i (ae_of_all _ fun x => by dsimp; positivity), I.e]
      --> ⊢ ENNReal.ofReal a ≤ ENNReal.ofReal (4 * ∑ k, L2 (D (ee (i, k)) f))
      exact ENNReal.ofReal_le_ofReal ha
  refine ⟨⟨M, (hasFiniteIntegral_iff_ofReal P).2 (this.trans_lt ENNReal.ofReal_lt_top)⟩, ?_⟩
  --> ⊢ ∫ (x : Cf N), (1 / ‖z x‖) ^ 2 * f x ^ 2 ≤ 4 * ∑ k, L2 (D (ee (i, k)) f)
  rw [integral_eq_lintegral_of_nonneg_ae P M]
  --> ⊢ (∫⁻ (a : Cf N), ENNReal.ofReal ((1 / ‖z a‖) ^ 2 * f a ^ 2)).toReal ≤ 4 * ∑ k, L2 (D (ee (i, k)) f)
  exact ENNReal.toReal_le_of_le_ofReal (mul_nonneg (by norm_num) (Finset.sum_nonneg fun _ _ => L2_nn _)) this
lemma Rc.hardy (h : Rc i z) (hf : Ts f) : Integrable (fun x => (1/‖z x‖)^2 * f x^2) ∧ ∫ x, (1/‖z x‖)^2 * f x^2 ≤ 24 * H1 f := by
  refine ⟨(h.hardy1 hf).1, (h.hardy1 hf).2.trans ?_⟩
  --> ⊢ 4 * ∑ k, L2 (D (ee (i, k)) f) ≤ 24 * H1 f
  rw [Fin.sum_univ_three]; /-> ⊢ 4 * (L2 (D (ee (i, 0)) f) + L2 (D (ee (i, 1)) f) + L2 (D (ee (i, 2)) f)) ≤ 24 * H1 f -/ linarith [L2D_le hf (i,0), L2D_le hf (i,1), L2D_le hf (i,2)]
lemma Rc.kato' (h : Rc i z) (m : Measurable V) (b : ∀ᵐ x, V x^2 ≤ 64 * (1/‖z x‖)^2) : Kato V := by
  refine kato_of m (C := 64*24) (by norm_num) fun f hf => ?_
  --> f : Cf N → ℝ;  hf : Ts f
  --> ⊢ Integrable (fun x => V x ^ 2 * f x ^ 2) volume ∧ ∫ (x : Cf N), V x ^ 2 * f x ^ 2 ≤ 64 * 24 * H1 f
  have m' := hf.cc.c.measurable
  --> m' : Measurable f
  obtain ⟨I, J⟩ := h.hardy hf
  --> I : Integrable (fun x => (1 / ‖z x‖) ^ 2 * f x ^ 2) volume
  --> J : ∫ (x : Cf N), (1 / ‖z x‖) ^ 2 * f x ^ 2 ≤ 24 * H1 f
  have b' : ∀ᵐ x, V x^2 * f x^2 ≤ 64 * ((1/‖z x‖)^2 * f x^2) := b.mono fun x hx => by rw [← mul_assoc]; /-> x : Cf N;  hx : V x ^ 2 ≤ 64 * (1 / ‖z x‖) ^ 2  ⊢ V x ^ 2 * f x ^ 2 ≤ 64 * (1 / ‖z x‖) ^ 2 * f x ^ 2 -/ gcongr
  have K : Integrable fun x => V x^2 * f x^2 := (I.const_mul 64).mono' (Measurable.aestronglyMeasurable (by fun_prop)) (by simpa using b')
  refine ⟨K, (integral_mono_ae K (I.const_mul 64) b').trans ?_⟩
  --> ⊢ ∫ (x : Cf N), 64 * ((1 / ‖z x‖) ^ 2 * f x ^ 2) ≤ 64 * 24 * H1 f
  rw [integral_const_mul]; /-> ⊢ 64 * ∫ (a : Cf N), (1 / ‖z a‖) ^ 2 * f a ^ 2 ≤ 64 * 24 * H1 f -/ linarith
lemma Rc.kato (h : Rc i z) : Kato fun x => 1/‖z x‖ :=
  h.kato' (by have m := h.d.continuous.measurable; fun_prop) (ae_of_all _ fun x => by linarith [sq_nonneg (1/‖z x‖)])
/-- V' is minus the weak derivative -/
structure WD (v : Cf N) (V V' : Cf N → ℝ) : Prop where
  h : ∀ f, Ts f → HI (fun x => V x * D v f x - V' x * f x) 0
lemma zb (y : Space) (k) {e : ℝ} (he : ‖y‖ ≤ e) (hy : y ≠ 0) : ‖y k / e^3‖ ≤ (1/‖y‖)^2 := by
  have p := norm_pos_iff.2 hy
  --> p : 0 < ‖y‖
  rw [norm_div, norm_pow, Real.norm_of_nonneg (p.le.trans he)]
  --> ⊢ ‖y.ofLp k‖ / e ^ 3 ≤ (1 / ‖y‖) ^ 2
  calc _ ≤ ‖y‖/‖y‖^3 := by gcongr; /-> ⊢ ‖y.ofLp k‖ ≤ ‖y‖ -/ exact PiLp.norm_apply_le y k
    _ = _ := by field_simp
lemma Rc.wd (h : Rc i z) (k) : WD (ee (i,k)) (fun x => 1/‖z x‖) (fun x => z x k/‖z x‖^3) := by
  refine ⟨fun f hf => ?_⟩
  --> f : Cf N → ℝ;  hf : Ts f
  --> ⊢ HI (fun x => 1 / ‖z x‖ * D (ee (i, k)) f x - (z x).ofLp k / ‖z x‖ ^ 3 * f x) 0
  have m := h.d.continuous.measurable; have m' := hf.cc.c.measurable; have m2 := (hf.D (ee (i,k))).c.measurable
  --> m : Measurable z;  m' : Measurable f;  m2 : Measurable (D (ee (i, k)) f)
  have m3 := (h.ck k).continuous.measurable
  --> m3 : Measurable fun x => (z x).ofLp k
  have l2 := li_of fun f hf => (h.hardy hf).1
  --> l2 : LI fun x => (1 / ‖z x‖) ^ 2
  have l3 : LI fun x => z x k/‖z x‖^3 := l2.mono (Measurable.aestronglyMeasurable (by fun_prop)) (h.n.mono fun x hx => (zb _ k le_rfl hx).trans (le_abs_self _))
  refine ((hI ((hf.D _).li h.kato.l)).sub (hI (hf.cc.li l3))).cg (fun _ => rfl) (sub_eq_zero.2 ?_)
  --> ⊢ ∫ (x : Cf N), 1 / ‖z x‖ * D (ee (i, k)) f x = ∫ (x : Cf N), (z x).ofLp k / ‖z x‖ ^ 3 * f x
  have le n x : ‖z x‖ ≤ √(‖z x‖^2+ep n) := Real.le_sqrt_of_sq_le (by linarith [ep_pos n])
  have T x : Tendsto (fun n => √(‖z x‖^2+ep n)) atTop (𝓝 ‖z x‖) := by 
    have := (ep_t.const_add (‖z x‖^2)).sqrt
    --> this : Tendsto (fun x_1 => √(‖z x‖ ^ 2 + ep x_1)) atTop (𝓝 √(‖z x‖ ^ 2 + 0))
    rwa [add_zero, Real.sqrt_sq (norm_nonneg (z x))] at this
  have A := tendsto_integral_of_dominated_convergence (F := fun n x => (√(‖z x‖^2+ep n))⁻¹ * D (ee (i,k)) f x) (f := fun x => 1/‖z x‖ * D (ee (i,k)) f x) _
    (fun n => Measurable.aestronglyMeasurable (by fun_prop)) ((hf.D (ee (i,k))).li h.kato.l).norm
    (fun n => h.n.mono fun x hx => by
      --> n : ℕ;  x : Cf N;  hx : z x ≠ 0
      --> ⊢ ‖(√(‖z x‖ ^ 2 + ep n))⁻¹ * D (ee (i, k)) f x‖ ≤ ‖1 / ‖z x‖ * D (ee (i, k)) f x‖
      have := norm_pos_iff.2 hx
      --> this : 0 < ‖z x‖
      simp only [norm_mul, one_div, norm_inv, norm_norm]; gcongr; /-> ⊢ ‖z x‖ ≤ ‖√(‖z x‖ ^ 2 + ep n)‖ -/ exact (le n x).trans (le_abs_self _))
    (h.n.mono fun x hx => by rw [one_div]; /-> x : Cf N;  hx : z x ≠ 0  ⊢ Tendsto (fun n => (√(‖z x‖ ^ 2 + ep n))⁻¹ * D (ee (i, k)) f x) atTop (𝓝 (‖z x‖⁻¹ * D (ee (i, k)) f x)) -/ exact ((T x).inv₀ (by simpa using hx)).mul_const _)
  --> A : Tendsto (fun n => ∫ (a : Cf N), (√(‖z a‖ ^ 2 + ep n))⁻¹ * D (ee (i, k)) f a) atTop (𝓝 (∫ (a : Cf N), 1 / ‖z a‖ * D (ee (i, k)) f a))
  have B := tendsto_integral_of_dominated_convergence (F := fun n x => z x k/(√(‖z x‖^2+ep n))^3 * f x) (f := fun x => z x k/‖z x‖^3 * f x) _
    (fun n => Measurable.aestronglyMeasurable (by fun_prop)) (hf.cc.li l2).norm
    (fun n => h.n.mono fun x hx => by
      --> n : ℕ;  x : Cf N;  hx : z x ≠ 0
      --> ⊢ ‖(z x).ofLp k / √(‖z x‖ ^ 2 + ep n) ^ 3 * f x‖ ≤ ‖(1 / ‖z x‖) ^ 2 * f x‖
      simp only [norm_mul]; /-> ⊢ ‖(z x).ofLp k / √(‖z x‖ ^ 2 + ep n) ^ 3‖ * ‖f x‖ ≤ ‖(1 / ‖z x‖) ^ 2‖ * ‖f x‖ -/ exact mul_le_mul_of_nonneg_right ((zb _ k (le n x) hx).trans (le_abs_self _)) (norm_nonneg _))
    (h.n.mono fun x hx => (tendsto_const_nhds.div ((T x).pow 3) (by simpa using hx)).mul_const _)
  --> B : Tendsto (fun n => ∫ (a : Cf N), (z a).ofLp k / √(‖z a‖ ^ 2 + ep n) ^ 3 * f a) atTop (𝓝 (∫ (a : Cf N), (z a).ofLp k / ‖z a‖ ^ 3 * f a))
  refine tendsto_nhds_unique (A.congr fun n => ?_) B
  --> n : ℕ
  --> ⊢ ∫ (a : Cf N), (√(‖z a‖ ^ 2 + ep n))⁻¹ * D (ee (i, k)) f a = ∫ (a : Cf N), (z a).ofLp k / √(‖z a‖ ^ 2 + ep n) ^ 3 * f a
  have e := ep_pos n
  --> e : 0 < ep n
  have c : ContDiff ℝ 1 fun x => (√(‖z x‖^2+ep n))⁻¹ := (((h.d.norm_sq ℝ).add contDiff_const).sqrt fun x => by positivity).inv fun x => by positivity
  rw [ibp c hf, ← integral_neg]; congr 1; ext x
  --> x : Cf N
  --> ⊢ -(D (ee (i, k)) (fun x => (√(‖z x‖ ^ 2 + ep n))⁻¹) x * f x) = (z x).ofLp k / √(‖z x‖ ^ 2 + ep n) ^ 3 * f x
  rw [h.Dr (G := fun s => (√(s+ep n))⁻¹) c ((((hasDerivAt_id' _).add_const (ep n)).sqrt (by positivity)).inv (by positivity))]
  --> ⊢ -(-(1 / (2 * √(‖z x‖ ^ 2 + ep n))) / √(‖z x‖ ^ 2 + ep n) ^ 2 * (2 * (z x).ofLp k) * f x) = …
  generalize √(‖z x‖^2+ep n) = w; /-> w : ℝ  ⊢ -(-(1 / (2 * w)) / w ^ 2 * (2 * (z x).ofLp k) * f x) = (z x).ofLp k / w ^ 3 * f x -/ ring
end
section

variable {N up : ℕ} {f g u V : Cf N → ℝ}
abbrev Pm (N : ℕ) := Equiv.Perm (Fin N)
def act (σ : Pm N) (f : Cf N → ℝ) (x : Cf N) := f (x ∘ σ)
def sg (σ : Pm N) : ℝ := ((Equiv.Perm.sign σ : ℤ) : ℝ)
lemma sg_mul (σ τ : Pm N) : sg (σ * τ) = sg σ * sg τ := by simp [sg]
lemma sg_sq (σ : Pm N) : sg σ * sg σ = 1 := by rcases Int.units_eq_one_or (Equiv.Perm.sign σ) with h | h <;> simp [sg, h]
lemma sg_swap {i j : Fin N} (h : i ≠ j) : sg (Equiv.swap i j) = -1 := by simp [sg, h]
def pL (σ : Pm N) : Cf N ≃L[ℝ] Cf N := (LinearEquiv.funCongrLeft ℝ Space σ).toContinuousLinearEquiv
lemma Ts.act (h : Ts f) (σ : Pm N) : Ts (act σ f) := ⟨h.d.comp (pL σ).contDiff, h.s.comp_homeomorph (pL σ).toHomeomorph⟩
lemma int_perm (σ : Pm N) (f : Cf N → ℝ) : ∫ x : Cf N, f (x ∘ σ) = ∫ x, f x :=
  ((volume_measurePreserving_piCongrLeft (fun _ : Fin N => Space) σ).symm).integral_comp' f
lemma D_act (h : Ts f) (σ : Pm N) (i k x) : D (ee (σ i,k)) (act σ f) x = D (ee (i,k)) f (x ∘ σ) := by
  apply D_of (h.act σ).d
  --> ⊢ HasDerivAt (fun t => act σ f (x + t • ee (σ i, k))) (D (ee (i, k)) f (x ∘ ⇑σ)) 0
  have (t : ℝ) : (x + t • ee (σ i,k)) ∘ σ = x ∘ σ + t • ee (i,k) := by funext j; /-> j : Fin N  ⊢ ((x + t • ee (σ i, k)) ∘ ⇑σ) j = (x ∘ ⇑σ + t • ee (i, k)) j -/ simp [ee, Pi.single_apply]
  simp only [act, this]; /-> ⊢ HasDerivAt (fun t => f (x ∘ ⇑σ + t • ee (i, k))) (D (ee (i, k)) f (x ∘ ⇑σ)) 0 -/ exact line0 h.d _ _
def Sy (V : Cf N → ℝ) := ∀ (σ : Pm N) x, V (x ∘ σ) = V x
lemma B_act (s : Sy V) (h : Ts f) (k : Ts g) (σ : Pm N) : B V (act σ f) (act σ g) = B V f g := by
  symm; rw [B, ← int_perm σ, B]; congr 1; ext x
  --> x : Cf N
  --> ⊢ 1 / 2 * kt f g (x ∘ ⇑σ) + V (x ∘ ⇑σ) * (f (x ∘ ⇑σ) * g (x ∘ ⇑σ)) = 1 / 2 * kt (act σ f) (act σ g) x + V x * (act σ f x * act σ g x)
  rw [s]; congr 2
  --> ⊢ kt f g (x ∘ ⇑σ) = kt (act σ f) (act σ g) x
  simp only [kt, Fintype.sum_prod_type]; symm
  --> ⊢ ∑ x_1, ∑ y, D (ee (x_1, y)) (act σ f) x * D (ee (x_1, y)) (act σ g) x = ∑ x_1, ∑ y, D (ee (x_1, y)) f (x ∘ ⇑σ) * D (ee (x_1, y)) g (x ∘ ⇑σ)
  rw [← Equiv.sum_comp σ]; /-> ⊢ ∑ i, ∑ y, D (ee (σ i, y)) (act σ f) x * D (ee (σ i, y)) (act σ g) x = … -/ simp only [D_act h, D_act k]
def Gp (N up : ℕ) : Subgroup (Pm N) where
  carrier := {σ | ∀ i, (σ i).val < up ↔ i.val < up}
  one_mem' := by simp
  mul_mem' a b i := (a _).trans (b i)
  inv_mem' {σ} a i := by simpa using (a (σ⁻¹ i)).symm
instance : Fintype (Gp N up) := Fintype.ofFinite _
lemma swap_mem {i j : Fin N} (h : i.val < up ↔ j.val < up) : Equiv.swap i j ∈ Gp N up := by
  intro k; rw [Equiv.swap_apply_def]; /-> k : Fin N  ⊢ ↑(if k = i then j else if k = j then i else k) < up ↔ ↑k < up -/ split_ifs <;> simp_all
lemma pauli_sg (h : Pauli up f) (σ : Pm N) (m : σ ∈ Gp N up) (x) : f (x ∘ σ) = sg σ * f x := by
  induction' n : σ.support.card using Nat.strong_induction_on with c ih generalizing σ x
  --> c : ℕ
  --> ih : ∀ m < c, ∀ σ ∈ Gp N up, ∀ (x : Fin N → Space), (Equiv.Perm.support σ).card = m → f (x ∘ ⇑σ) = sg σ * f x
  --> n : (Equiv.Perm.support σ).card = c
  by_cases e : σ = 1
  --> e : σ = 1
  · simp [e, sg]
  --> e : ¬σ = 1
  obtain ⟨i, hi⟩ : ∃ i, σ i ≠ i := by by_contra! c; /-> ih : ∀ m < c✝, ∀ σ ∈ Gp N up, ∀ (x : Fin N → Space), (Equiv.Perm.support σ).card = m → f (x ∘ ⇑σ) = sg σ * f x;  n : (Equiv.Perm.support σ).card = c✝;  c : ∀ (i : Fin N), σ i = i  ⊢ False -/ exact e (Equiv.ext c)
  have := ih _ (n ▸ Equiv.Perm.card_support_swap_mul hi) _ (mul_mem (swap_mem (m i).symm) m) (x ∘ Equiv.swap i (σ i)) rfl
  --> this : f ((x ∘ ⇑(Equiv.swap i (σ i))) ∘ ⇑(Equiv.swap i (σ i) * σ)) = sg (Equiv.swap i (σ i) * σ) * f (x ∘ ⇑(Equiv.swap i (σ i)))
  rw [h i (σ i) hi.symm (m i).symm, sg_mul, sg_swap hi.symm] at this
  --> this : f ((x ∘ ⇑(Equiv.swap i (σ i))) ∘ ⇑(Equiv.swap i (σ i) * σ)) = -1 * sg σ * -f x
  simpa [comp_def] using this
def As (up : ℕ) (f : Cf N → ℝ) := fun x => ∑ σ : Gp N up, sg σ.1 * act σ.1 f x
lemma Ts.as (h : Ts f) (up) : Ts (As up f) := Ts.sum _ fun σ => (h.act _).sm _
lemma as_p (up) (f : Cf N → ℝ) : Pauli up (As up f) := by
  intro i j n s x
  --> i j : Fin N;  n : i ≠ j;  s : ↑i < up ↔ ↑j < up;  x : Fin N → Space
  --> ⊢ As up f (x ∘ ⇑(Equiv.swap i j)) = -As up f x
  unfold As
  --> ⊢ ∑ σ, sg ↑σ * act (↑σ) f (x ∘ ⇑(Equiv.swap i j)) = -∑ σ, sg ↑σ * act (↑σ) f x
  rw [← Finset.sum_neg_distrib]
  --> ⊢ ∑ σ, sg ↑σ * act (↑σ) f (x ∘ ⇑(Equiv.swap i j)) = ∑ x_1, -(sg ↑x_1 * act (↑x_1) f x)
  refine Fintype.sum_equiv (Equiv.mulLeft (⟨_, swap_mem s⟩ : Gp N up)) _ _ fun σ => ?_
  --> σ : ↥(Gp N up)
  --> ⊢ … = -(sg ↑((Equiv.mulLeft ⟨Equiv.swap i j, ⋯⟩) σ) * act (↑((Equiv.mulLeft ⟨Equiv.swap i j, ⋯⟩) σ)) f x)
  simp [sg_mul, sg_swap n, act, comp_def]
def gc (N up : ℕ) : ℝ := Fintype.card (Gp N up)
lemma gc_pos (N up) : 0 < gc N up := Nat.cast_pos.2 Fintype.card_pos
lemma B_as0 (l : LI V) (h : Ts f) (k : Ts g) : B V f (As up g) = ∑ σ : Gp N up, sg σ.1 * B V f (act σ.1 g) := by
  unfold As; rw [B_sum _ l h fun σ => (k.act _).sm _]; /-> ⊢ (∑ i, B V f fun x => sg ↑i * act (↑i) g x) = ∑ σ, sg ↑σ * B V f (act (↑σ) g) -/ simp only [B_sm (k.act _)]
lemma B_as (l : LI V) (s : Sy V) (h : Ts f) (p : Pauli up f) (k : Ts g) : B V f (As up g) = gc N up * B V f g := by
  have (σ : Gp N up) : sg σ.1 * B V f (act σ.1 g) = B V f g := by
    rw [← B_act s h k σ.1, B_comm, ← B_sm h, B_comm]; congr 1; ext x; /-> x : Cf N  ⊢ sg ↑σ * f x = act (↑σ) f x -/ exact (pauli_sg p _ σ.2 x).symm
  simp [B_as0 l h k, this, gc]
structure Gd (up : ℕ) (V : Cf N → ℝ) : Prop where
  k : Kato V
  s : Sy V
  p : ∀ f, Ts f → Pauli up f → 0 ≤ B V f f
lemma H1_cs (h : Ts f) (k : Ts g) : B (fun _ => 1) f g ^2 ≤ H1 f * H1 g := disc fun t => by
  --> ⊢ 0 ≤ H1 f + 2 * t * B (fun x => 1) f g + t ^ 2 * H1 g
  have := H1_nn (h.add (k.sm t)); /-> this : 0 ≤ H1 fun x => f x + t * g x -/ rwa [H1, B_quad (li1 1) h k] at this
lemma Gd.weak (G : Gd up V) : ∃ C > 0, ∀ f g, Ts f → Pauli up f → Ts g → B V f g ^2 ≤ C * B V f f * H1 g := by
  obtain ⟨C, hC, A⟩ := G.k.bd
  --> C : ℝ;  hC : C > 0;  A : ∀ (f : Cf N → ℝ), Ts f → H1 f ≤ 2 * B V f f + C * L2 f ∧ B V f f ≤ C * H1 f
  refine ⟨C, hC, fun f g h p k => ?_⟩
  --> f g : Cf N → ℝ;  h : Ts f;  p : Pauli up f;  k : Ts g
  have k' := k.as up
  --> k' : Ts (As up g)
  have a : B V f (As up g)^2 ≤ B V f f * B V (As up g) (As up g) := disc fun t => by
    --> t : ℝ  ⊢ 0 ≤ B V f f + 2 * t * B V f (As up g) + t ^ 2 * B V (As up g) (As up g)
    rw [← B_quad G.k.l h k']
    --> ⊢ 0 ≤ B V (fun x => f x + t * As up g x) fun x => f x + t * As up g x
    exact G.p _ (h.add (k'.sm t)) fun i j n s x => by simp only [p i j n s x, as_p up g i j n s x]; /-> i j : Fin N;  n : i ≠ j;  s : ↑i < up ↔ ↑j < up;  x : Fin N → Space  ⊢ -f x + t * -As up g x = -(f x + t * As up g x) -/ ring
  have b : H1 (As up g) ≤ gc N up^2 * H1 g := by
    have := H1_nn (k'.add (k.sm (-gc N up)))
    --> this : 0 ≤ H1 fun x => As up g x + -gc N up * g x
    rw [H1, B_quad (li1 1) k' k] at this
    --> this : 0 ≤ B (fun x => 1) (As up g) (As up g) + 2 * -gc N up * B (fun x => 1) (As up g) g + (-gc N up) ^ 2 * B (fun x => 1) g g
    have := B_as (li1 1) (fun _ _ => rfl) k' (as_p up g) k
    --> this : B (fun x => 1) (As up g) (As up g) = gc N up * B (fun x => 1) (As up g) g
    unfold H1; /-> ⊢ B (fun x => 1) (As up g) (As up g) ≤ gc N up ^ 2 * B (fun x => 1) g g -/ linarith
  have := a.trans (mul_le_mul_of_nonneg_left ((A _ k').2.trans (mul_le_mul_of_nonneg_left b hC.le)) (G.p f h p))
  --> this : B V f (As up g) ^ 2 ≤ B V f f * (C * (gc N up ^ 2 * H1 g))
  rw [B_as G.k.l G.s h p k] at this
  --> this : (gc N up * B V f g) ^ 2 ≤ B V f f * (C * (gc N up ^ 2 * H1 g))
  exact le_of_mul_le_mul_left (by linarith) (pow_pos (gc_pos N up) 2)
end
section

variable {N up : ℕ} {f g u V m : Cf N → ℝ}
lemma jens {α} [MeasurableSpace α] {μ : Measure α} [SFinite μ] {k : α → ℝ} {F : α → Cf N → ℝ} {b : ℝ}
    (ik : Integrable k μ) (mk : Measurable k) (mF : Measurable fun p : α × Cf N => F p.1 p.2)
    (i1 : ∀ x, Integrable (fun y => k y * F y x) μ) (i2 : ∀ y, Cc (F y)) (hb : ∀ᵐ y ∂μ, k y ≠ 0 → L2 (F y) ≤ b) :
    L2 (fun x => ∫ y, k y * F y x ∂μ) ≤ (∫ y, |k y| ∂μ)^2 * b := by
  have le : ∀ᵐ y ∂μ, ∫ x, |k y| * F y x^2 ≤ |k y| * b := hb.mono fun y h => by
    --> y : α;  h : k y ≠ 0 → L2 (F y) ≤ b  ⊢ ∫ (x : Cf N), |k y| * F y x ^ 2 ≤ |k y| * b
    rw [integral_const_mul]; by_cases e : k y = 0
    --> e : k y = 0  ⊢ |k y| * ∫ (a : Cf N), F y a ^ 2 ≤ |k y| * b
    · simp [e]
    --> e : ¬k y = 0  ⊢ |k y| * ∫ (a : Cf N), F y a ^ 2 ≤ |k y| * b
    · exact mul_le_mul_of_nonneg_left (h e) (abs_nonneg _)
  have M : AEStronglyMeasurable (fun p : α × Cf N => |k p.1| * F p.1 p.2^2) (μ.prod volume) := ((mk.comp measurable_fst).abs.mul (mF.pow_const 2)).aestronglyMeasurable
  have I := (integrable_prod_iff M).2 ⟨ae_of_all _ fun y => (i2 y).sq.i.const_mul |k y|, (ik.abs.mul_const b).mono' M.norm.integral_prod_right' (le.mono fun y h => by
    --> y : α;  h : ∫ (x : Cf N), |k y| * F y x ^ 2 ≤ |k y| * b
    --> ⊢ ‖∫ (y_1 : Cf N), ‖|k (y, y_1).1| * F (y, y_1).1 (y, y_1).2 ^ 2‖‖ ≤ |k y| * b
    rw [Real.norm_of_nonneg (integral_nonneg fun _ => norm_nonneg _)]; /-> ⊢ ∫ (x : Cf N), ‖|k (y, x).1| * F (y, x).1 (y, x).2 ^ 2‖ ≤ |k y| * b -/ simpa using h)⟩
  --> I : Integrable (fun p => |k p.1| * F p.1 p.2 ^ 2) (μ.prod volume)
  have : L2 (fun x => ∫ y, k y * F y x ∂μ) ≤ ∫ x, (∫ y, |k y| ∂μ) * ∫ y, |k y| * F y x^2 ∂μ := by
    refine integral_mono_of_nonneg (ae_of_all _ fun _ => sq_nonneg _) (I.integral_prod_right.const_mul _) (I.prod_left_ae.mono fun x hx => disc fun t => ?_)
    --> x : Cf N;  hx : Integrable (fun x_1 => |k (x_1, x).1| * F (x_1, x).1 (x_1, x).2 ^ 2) μ;  t : ℝ
    --> ⊢ 0 ≤ ∫ (y : α), |k y| ∂μ + 2 * t * (fun x => ∫ (y : α), k y * F y x ∂μ) x + t ^ 2 * ∫ (y : α), |k y| * F y x ^ 2 ∂μ
    dsimp only at hx
    --> hx : Integrable (fun x_1 => |k x_1| * F x_1 x ^ 2) μ
    rw [← integral_const_mul, ← integral_const_mul, ← integral_add ik.abs ((i1 x).const_mul _), ← integral_add (ik.abs.fun_add ((i1 x).const_mul _)) (hx.const_mul _)]
    --> ⊢ 0 ≤ ∫ (a : α), |k a| + 2 * t * (k a * F a x) + t ^ 2 * (|k a| * F a x ^ 2) ∂μ
    refine integral_nonneg fun y => ?_
    --> y : α  ⊢ 0 y ≤ |k y| + 2 * t * (k y * F y x) + t ^ 2 * (|k y| * F y x ^ 2)
    dsimp; /-> ⊢ 0 ≤ |k y| + 2 * t * (k y * F y x) + t ^ 2 * (|k y| * F y x ^ 2) -/ rcases abs_cases (k y) with ⟨e,h⟩ | ⟨e,h⟩ <;> rw [e] <;> nlinarith [sq_nonneg (1 + t * F y x), sq_nonneg (1 - t * F y x)]
  rw [integral_const_mul, ← integral_integral_swap (f := fun y x => |k y| * F y x^2) I] at this
  --> this : … ≤ (∫ (y : α), |k y| ∂μ) * ∫ (x : α), ∫ (y : Cf N), |k x| * F x y ^ 2 ∂μ
  rw [pow_two, mul_assoc, ← integral_mul_const b]
  --> ⊢ (L2 fun x => ∫ (y : α), k y * F y x ∂μ) ≤ (∫ (y : α), |k y| ∂μ) * ∫ (a : α), |k a| * b ∂μ
  exact this.trans (mul_le_mul_of_nonneg_left (integral_mono_ae I.integral_prod_left (ik.abs.mul_const b) le) (integral_nonneg fun _ => abs_nonneg _))
def df (y : Cf N) (f : Cf N → ℝ) := fun x => f (x - y) - f x
lemma Cc.tr (h : Cc f) (y) : Cc fun x => f (x - y) := ⟨h.c.comp (by fun_prop), h.s.comp_homeomorph (Homeomorph.subRight y)⟩
lemma Ts.tr (h : Ts f) (y) : Ts fun x => f (x - y) := ⟨h.d.comp (by fun_prop), (h.cc.tr y).s⟩
lemma Cc.df (h : Cc f) (y) : Cc (df y f) := (h.tr y).sub h
lemma Ts.df (h : Ts f) (y) : Ts (df y f) := (h.tr y).sub h
lemma D_tr (v y x : Cf N) : D v (fun x => f (x - y)) x = D v f (x - y) := by simp [D, fderiv_comp_sub]
lemma D_df (h : Ts f) (v y) : D v (df y f) = df y (D v f) := by ext x; unfold df; /-> x : Cf N  ⊢ D v (fun x => f (x - y) - f x) x = D v f (x - y) - D v f x -/ rw [D_sub (h.tr y).d h.d, D_tr]
lemma D_exp (y x : Cf N) : D y f x = ∑ a : Ix N, y a.1 a.2 * D (ee a) f x := by
  have : y = ∑ a : Ix N, y a.1 a.2 • ee a := by
    funext j; rw [Finset.sum_apply, Fintype.sum_prod_type, Fintype.sum_eq_single j (fun i n => by simp [ee, n.symm])]
    ext k; simp [ee, Pi.single_apply]
  conv_lhs => rw [this]
  simp [D]
lemma df_le (h : Ts f) (y) : L2 (df y f) ≤ (6*N) * ‖y‖^2 * H1 f := by
  have c := (h.D (-y)).c
  --> c : Continuous (D (-y) f)
  have a := jens (μ := volume.restrict (Set.Ioc (0:ℝ) 1)) (k := fun _ => 1) (F := fun t x => D (-y) f (x - t • y)) (b := L2 (D (-y) f))
    (integrable_const _) measurable_const (Continuous.measurable (by fun_prop)) (fun x => Continuous.integrableOn_Ioc (by fun_prop)) (fun t => (h.D _).tr _)
    (ae_of_all _ fun t _ => (integral_sub_right_eq_self (fun x => D (-y) f x^2) _).le)
  --> a : (L2 fun x => ∫ (y_1 : ℝ) in Set.Ioc 0 1, 1 * D (-y) f (x - y_1 • y)) ≤ (∫ (y : ℝ) in Set.Ioc 0 1, |1|) ^ 2 * L2 (D (-y) f)
  have e x : ∫ t in Set.Ioc (0:ℝ) 1, D (-y) f (x - t • y) = df y f x := by
    rw [← intervalIntegral.integral_of_le zero_le_one]
    --> ⊢ ∫ (x_1 : ℝ) in 0..1, D (-y) f (x - x_1 • y) = df y f x
    simpa [df, sub_eq_add_neg] using intervalIntegral.integral_eq_sub_of_hasDerivAt (a := 0) (b := 1) (fun t _ => lineD h.d x (-y) t) (Continuous.intervalIntegrable (by fun_prop) _ _)
  simp [e] at a
  --> a : (L2 fun x => df y f x) ≤ L2 (D (-y) f)
  have b := (h.D (-y)).l2.le ((HI.sum Finset.univ fun a => (h.D (ee a)).l2).sm (∑ a : Ix N, ‖y‖^2)) fun x => by
    --> x : Cf N  ⊢ D (-y) f x ^ 2 ≤ (∑ a, ‖y‖ ^ 2) * ∑ i, D (ee i) f x ^ 2
    rw [D_exp]; refine (Finset.sum_mul_sq_le_sq_mul_sq _ _ _).trans (mul_le_mul_of_nonneg_right (Finset.sum_le_sum fun a _ => ?_) (by positivity))
    --> a : Ix N;  x✝ : a ∈ Finset.univ  ⊢ ((-y) a.1).ofLp a.2 ^ 2 ≤ ‖y‖ ^ 2
    rw [sq_le_sq, abs_norm]; /-> ⊢ |((-y) a.1).ofLp a.2| ≤ ‖y‖ -/ simpa using (PiLp.norm_apply_le (y a.1) a.2).trans (norm_le_pi_norm y _)
  --> b : L2 (D (-y) f) ≤ (∑ a, ‖y‖ ^ 2) * ∑ i, L2 (D (ee i) f)
  simp at b
  --> b : L2 (D (-y) f) ≤ ↑N * 3 * ‖y‖ ^ 2 * ∑ i, L2 (D (ee i) f)
  have := L2_nn f
  --> this : 0 ≤ L2 f
  have : 0 ≤ N * ‖y‖^2 * L2 f := by positivity
  rw [H1_eq h]; /-> ⊢ L2 (df y f) ≤ 6 * ↑N * ‖y‖ ^ 2 * (1 / 2 * ∑ a, L2 (D (ee a) f) + L2 f) -/ linarith
lemma df_H1 (K : Kato V) : ∃ C > 0, ∀ f d, Ts f → 0 ≤ d → (∀ g, Ts g → B V f g^2 ≤ d * H1 g) → ∀ y, H1 (df y f) ≤ 8 * d + C * H1 f * (12*N) * ‖y‖^2 := by
  obtain ⟨C, C0, A⟩ := (K.sub (.const 1)).b
  --> C : ℝ;  C0 : C > 0
  --> A : ∀ (f g : Cf N → ℝ), Ts f → Cc g → (∫ (x : Cf N), (V x - 1) * (f x * g x)) ^ 2 ≤ C * H1 f * L2 g
  refine ⟨C, C0, fun f d h d0 w y => ?_⟩
  --> f : Cf N → ℝ;  d : ℝ;  h : Ts f;  d0 : 0 ≤ d;  w : ∀ (g : Cf N → ℝ), Ts g → B V f g ^ 2 ≤ d * H1 g
  --> y : Cf N
  have T (f g : Cf N → ℝ) y : B (fun _ => 1) (fun x => f (x - y)) (fun x => g (x - y)) = B (fun _ => 1) f g := by
    symm; rw [B, ← integral_sub_right_eq_self _ y]; /-> ⊢ ∫ (x : Cf N), 1 / 2 * kt f g (x - y) + 1 * (f (x - y) * g (x - y)) ∂volume = B (fun x => 1) (fun x => f (x - y)) fun x => g (x - y) -/ simp only [B, kt, D_tr]
  --> T : ∀ (f g : Cf N → ℝ) (y : Cf N), (B (fun x => 1) (fun x => f (x - y)) fun x => g (x - y)) = B (fun x => 1) f g
  have k := h.df y
  --> k : Ts (df y f)
  have e0 : H1 (df y f) = _ := B_sub (li1 1) k (h.tr y) h
  --> e0 : H1 (df y f) = (B (fun x => 1) (df y f) fun x => f (x - y)) - B (fun x => 1) (df y f) f
  generalize df y f = u at *
  --> u : Cf N → ℝ;  k : Ts u;  e0 : H1 u = (B (fun x => 1) u fun x => f (x - y)) - B (fun x => 1) u f
  --> ⊢ H1 u ≤ 8 * d + C * H1 f * (12 * ↑N) * ‖y‖ ^ 2
  have k' := k.df (-y)
  --> k' : Ts (df (-y) u)
  have e : B (fun _ => 1) f (df (-y) u) = H1 u := by
    unfold df; rw [e0, B_sub (li1 1) h (k.tr _) k, ← T f _ y]; /-> ⊢ (B (fun x => 1) (fun x => f (x - y)) fun x => u (x - y - -y)) - B (fun x => 1) f u = (B (fun x => 1) u fun x => f (x - y)) - B (fun x => 1) u f -/ simp [B_comm _ u]
  --> e : B (fun x => 1) f (df (-y) u) = H1 u
  have b : H1 (df (-y) u) ≤ 4 * H1 u := by
    have p := H1_nn ((k.tr (-y)).add (k.sm 1))
    --> p : 0 ≤ H1 fun x => u (x - -y) + 1 * u x
    rw [show df (-y) u = fun x => u (x - -y) + -1 * u x by ext; /-> ⊢ df (-y) u x✝ = u (x✝ - -y) + -1 * u x✝ -/ simp [df, sub_eq_add_neg]]
    --> ⊢ (H1 fun x => u (x - -y) + -1 * u x) ≤ 4 * H1 u
    rw [H1, B_quad (li1 1) (k.tr _) k, T] at p ⊢; unfold H1; /-> p : 0 ≤ B (fun x => 1) u u + 2 * 1 * B (fun x => 1) (fun x => u (x - -y)) u + 1 ^ 2 * B (fun x => 1) u u  ⊢ B (fun x => 1) u u + 2 * -1 * B (fun x => 1) (fun x => u (x - -y)) u + (-1) ^ 2 * B (fun x => 1) u u ≤ 4 * B (fun x => 1) u u -/ linarith
  have p := H1_nn h
  --> p : 0 ≤ H1 f
  have a1 := (w _ k').trans (mul_le_mul_of_nonneg_left b d0)
  --> a1 : B V f (df (-y) u) ^ 2 ≤ d * (4 * H1 u)
  have a2 := (A f _ h k'.cc).trans (mul_le_mul_of_nonneg_left (df_le k _) (by positivity))
  --> a2 : (∫ (x : Cf N), (V x - 1) * (f x * df (-y) u x)) ^ 2 ≤ C * H1 f * (6 * ↑N * ‖-y‖ ^ 2 * H1 u)
  rw [B_one K.l h k', e] at a1; rw [norm_neg] at a2
  --> a1 : (H1 u + ∫ (x : Cf N), (V x - 1) * (f x * df (-y) u x)) ^ 2 ≤ d * (4 * H1 u)
  --> a2 : (∫ (x : Cf N), (V x - 1) * (f x * df (-y) u x)) ^ 2 ≤ C * H1 f * (6 * ↑N * ‖y‖ ^ 2 * H1 u)
  generalize (∫ x, (V x - 1) * (f x * df (-y) u x)) = s at *
  --> s : ℝ;  a1 : (H1 u + s) ^ 2 ≤ d * (4 * H1 u);  a2 : s ^ 2 ≤ C * H1 f * (6 * ↑N * ‖y‖ ^ 2 * H1 u)
  rcases (H1_nn k).eq_or_lt with z | z
  --> z : 0 = H1 u
  · rw [← z]; /-> ⊢ 0 ≤ 8 * d + C * H1 f * (12 * ↑N) * ‖y‖ ^ 2 -/ positivity
  --> z : 0 < H1 u
  · exact le_of_mul_le_mul_left (by linarith [sq_nonneg (H1 u + 2*s)]) z
def cv (m f : Cf N → ℝ) := convolution m f (ContinuousLinearMap.mul ℝ ℝ) volume
lemma cv_eq (m f : Cf N → ℝ) (x) : cv m f x = ∫ y, m y * f (x - y) := rfl
lemma cv_comm (m f : Cf N → ℝ) : cv m f = cv f m := by
  ext x; rw [cv_eq, cv_eq, ← integral_sub_left_eq_self _ _ x]; /-> x : Cf N  ⊢ ∫ (x_1 : Cf N), m (x - x_1) * f (x - (x - x_1)) ∂volume = ∫ (y : Cf N), f y * m (x - y) -/ simp [mul_comm]
lemma D_cv (k : Cc m) (h : Ts f) (v) : D v (cv m f) = cv m (D v f) := by
  ext x; rw [D, cv, (h.s.hasFDerivAt_convolution_right _ k.i.locallyIntegrable h.d x).fderiv, convolution_precompR_apply _ k.i.locallyIntegrable (h.s.fderiv ℝ) (h.d.continuous_fderiv (by simp))]; /-> x : Cf N  ⊢ convolution m (fun a => (fderiv ℝ f a) v) (ContinuousLinearMap.mul ℝ ℝ) volume x = cv m (D v f) x -/ rfl
lemma cv_le (k : Cc m) (h : Cc f) {b} (hb : ∀ y, m y ≠ 0 → L2 (df y f) ≤ b) : L2 (fun x => cv m f x - (∫ y, m y) * f x) ≤ (∫ y, |m y|)^2 * b := by
  have c := h.c
  --> c : Continuous f
  have I {g : Cf N → ℝ} (c : Continuous g) : Integrable fun y => m y * g y := by simpa [mul_comm] using (k.ml c).i
  refine le_trans (le_of_eq ?_) (jens (F := fun y x => f (x - y) - f x) k.i k.c.measurable (Continuous.measurable (by fun_prop)) (fun x => I (by fun_prop)) h.df (ae_of_all _ hb))
  --> ⊢ (L2 fun x => cv m f x - (∫ (y : Cf N), m y) * f x) = L2 fun x => ∫ (y : Cf N), m y * (f (x - y) - f x)
  congr 1; ext x; simp only [mul_sub]; rw [integral_sub (I (by fun_prop)) (I continuous_const), integral_mul_const]; /-> x : Cf N  ⊢ cv m f x - (∫ (y : Cf N), m y) * f x = (∫ (a : Cf N), m a * f (x - a)) - (∫ (a : Cf N), m a) * f x -/ rfl
structure Mo (r : ℝ) (m : Cf N → ℝ) : Prop where
  sm : Sm m
  t : Ts m
  nn : ∀ x, 0 ≤ m x
  one : ∫ x, m x = 1
  sy : Sy m
  su : ∀ x, m x ≠ 0 → ‖x‖ ≤ r
lemma mo_ex (N) : ∃ c : Ix N → ℝ, ∀ r > 0, ∃ m, Mo r m ∧ ∀ a, ∫ x, |D (ee a) m x| = c a / r := by
  let b : ContDiffBump (0 : Cf N) := ⟨1/2, 1, by norm_num, by norm_num⟩
  have tb : Ts (b.normed volume) := ⟨b.contDiff_normed, b.hasCompactSupport_normed⟩
  obtain ⟨m, M⟩ : ∃ m : Cf N → ℝ, Mo 1 m := by
    refine ⟨fun x => (Fintype.card (Pm N) : ℝ)⁻¹ * ∑ σ, act σ (b.normed volume) x, contDiff_const.mul (ContDiff.sum fun σ _ => b.contDiff_normed.comp (pL σ).contDiff), (Ts.sum _ tb.act).sm _,
      fun x => mul_nonneg (by positivity) (Finset.sum_nonneg fun _ _ => b.nonneg_normed _), ?_, fun σ x => ?_, fun x h => ?_⟩
    --> ⊢ ∫ (x : Cf N), (↑(Fintype.card (Pm N)))⁻¹ * ∑ σ, act σ (b.normed volume) x = 1
    · rw [integral_const_mul, integral_finset_sum _ fun σ _ => (tb.act σ).cc.i]
      --> ⊢ (↑(Fintype.card (Pm N)))⁻¹ * ∑ i, ∫ (a : Cf N), act i (b.normed volume) a = 1
      simp [act, int_perm _ (b.normed volume), b.integral_normed]
    --> σ : Pm N;  x : Fin N → Space
    --> ⊢ (↑(Fintype.card (Pm N)))⁻¹ * ∑ σ_1, act σ_1 (b.normed volume) (x ∘ ⇑σ) = (↑(Fintype.card (Pm N)))⁻¹ * ∑ σ, act σ (b.normed volume) x
    · congr 1; /-> ⊢ ∑ σ_1, act σ_1 (b.normed volume) (x ∘ ⇑σ) = ∑ σ, act σ (b.normed volume) x -/ exact Fintype.sum_equiv (Equiv.mulLeft σ) _ _ fun _ => rfl
    --> x : Cf N;  h : (↑(Fintype.card (Pm N)))⁻¹ * ∑ σ, act σ (b.normed volume) x ≠ 0  ⊢ ‖x‖ ≤ 1
    · obtain ⟨σ, -, h⟩ := Finset.exists_ne_zero_of_sum_ne_zero (right_ne_zero_of_mul h)
      --> σ : Pm N;  h : act σ (b.normed volume) x ≠ 0
      have : x ∘ σ ∈ support (b.normed volume) := h
      rw [b.support_normed_eq, mem_ball_zero_iff] at this
      --> this : ‖x ∘ ⇑σ‖ < b.rOut
      exact (pi_norm_le_iff_of_nonneg zero_le_one).2 fun i => by simpa using (norm_le_pi_norm _ (σ.symm i)).trans this.le
  refine ⟨fun a => ∫ x, |D (ee a) m x|, fun r r0 => ?_⟩
  --> r : ℝ;  r0 : r > 0
  --> ⊢ ∃ m_1, Mo r m_1 ∧ ∀ (a : Ix N), ∫ (x : Cf N), |D (ee a) m_1 x| = (fun a => ∫ (x : Cf N), |D (ee a) m x|) a / r
  have T : Ts fun x => m (r⁻¹ • x) := ⟨M.t.d.comp (by fun_prop), M.t.s.comp_smul (by positivity)⟩
  have I (f : Cf N → ℝ) : ∫ x, (r ^ Module.finrank ℝ (Cf N))⁻¹ * f (r⁻¹ • x) = ∫ x, f x := by
    rw [integral_const_mul, Measure.integral_comp_inv_smul_of_nonneg _ _ r0.le, smul_eq_mul]; /-> ⊢ (r ^ Module.finrank ℝ (Cf N))⁻¹ * (r ^ Module.finrank ℝ (Cf N) * ∫ (x : Cf N), f x) = ∫ (x : Cf N), f x -/ field_simp
  refine ⟨fun x => (r ^ Module.finrank ℝ (Cf N))⁻¹ * m (r⁻¹ • x), ⟨contDiff_const.mul (ContDiff.comp M.sm (by fun_prop)), T.sm _, fun x => mul_nonneg (by positivity) (M.nn _), (I m).trans M.one,
    fun σ x => congrArg (_ * ·) (M.sy σ (r⁻¹ • x)), fun x h => ?_⟩, fun a => ?_⟩
  --> x : Cf N;  h : (r ^ Module.finrank ℝ (Cf N))⁻¹ * m (r⁻¹ • x) ≠ 0  ⊢ ‖x‖ ≤ r
  · have := M.su _ (right_ne_zero_of_mul h)
    --> this : ‖r⁻¹ • x‖ ≤ 1
    rwa [norm_smul, Real.norm_of_nonneg (by positivity), inv_mul_le_one₀ r0] at this
  --> a : Ix N  ⊢ ∫ (x : Cf N), |D (ee a) (fun x => (r ^ Module.finrank ℝ (Cf N))⁻¹ * m (r⁻¹ • x)) x| = …
  · dsimp only; rw [← I fun x => |D (ee a) m x|, ← integral_div]; congr 1; ext x
    --> x : Cf N  ⊢ … = (r ^ Module.finrank ℝ (Cf N))⁻¹ * |D (ee a) m (r⁻¹ • x)| / r
    rw [D_sm T.d]; simp [D, fderiv_comp_smul, abs_of_pos r0]; /-> ⊢ (r ^ Module.finrank ℝ (Cf N))⁻¹ * (r⁻¹ * |(fderiv ℝ m (r⁻¹ • x)) (ee a)|) = (r ^ Module.finrank ℝ (Cf N))⁻¹ * |(fderiv ℝ m (r⁻¹ • x)) (ee a)| / r -/ ring
lemma Mo.cv {r} (M : Mo r m) (h : Ts f) (p : Pauli up f) : Sm (cv m f) ∧ Ts (cv m f) ∧ Pauli up (cv m f) := by
  have s : Sm (W.cv m f) := M.t.s.contDiff_convolution_left _ M.sm h.cc.i.locallyIntegrable
  refine ⟨s, ⟨s.c1, M.t.s.convolution _ h.s⟩, fun i j n e x => ?_⟩
  --> i j : Fin N;  n : i ≠ j;  e : ↑i < up ↔ ↑j < up;  x : Fin N → Space
  --> ⊢ W.cv m f (x ∘ ⇑(Equiv.swap i j)) = -W.cv m f x
  rw [cv_eq, cv_eq, ← int_perm (Equiv.swap i j), ← integral_neg]; congr 1; ext y
  --> y : Cf N
  --> ⊢ m (y ∘ ⇑(Equiv.swap i j)) * f (x ∘ ⇑(Equiv.swap i j) - y ∘ ⇑(Equiv.swap i j)) = -(m y * f (x - y))
  rw [M.sy, ← mul_neg, ← p i j n e]; /-> ⊢ m y * f (x ∘ ⇑(Equiv.swap i j) - y ∘ ⇑(Equiv.swap i j)) = m y * f ((x - y) ∘ ⇑(Equiv.swap i j)) -/ rfl
lemma Mo.le {r b} (M : Mo r m) (h : Cc f) (hb : ∀ y, ‖y‖ ≤ r → L2 (df y f) ≤ b) : L2 (fun x => W.cv m f x - f x) ≤ b := by
  simpa [abs_of_nonneg (M.nn _), M.one] using cv_le M.t.cc h fun y e => hb y (M.su y e)
lemma Mo.h1 {r b} (M : Mo r m) (h : Ts f) (k : Ts (W.cv m f)) (hb : ∀ y, ‖y‖ ≤ r → H1 (df y f) ≤ b) : H1 (fun x => W.cv m f x - f x) ≤ (3*N+1) * b := by
  have a := M.le h.cc fun y e => (L2_le (h.df y)).trans (hb y e)
  --> a : (L2 fun x => W.cv m f x - f x) ≤ b
  have : ∑ a, L2 (D (ee a) fun x => W.cv m f x - f x) ≤ ∑ a : Ix N, 2*b := Finset.sum_le_sum fun a _ => by
    --> a : Ix N;  x✝ : a ∈ Finset.univ  ⊢ L2 (D (ee a) fun x => W.cv m f x - f x) ≤ 2 * b
    rw [show (D (ee a) fun x => W.cv m f x - f x) = _ from funext fun x => D_sub k.d h.d, D_cv M.t.cc h]
    --> ⊢ (L2 fun x => W.cv m (D (ee a) f) x - D (ee a) f x) ≤ 2 * b
    exact M.le (h.D _) fun y e => by rw [← D_df h]; /-> y : Cf N;  e : ‖y‖ ≤ r  ⊢ L2 (D (ee a) (df y f)) ≤ 2 * b -/ linarith [L2D_le (h.df y) a, hb y e]
  simp at this; rw [H1_eq (k.sub h)]; /-> this : ∑ a, L2 (D (ee a) fun x => W.cv m f x - f x) ≤ ↑N * 3 * (2 * b)  ⊢ (1 / 2 * ∑ a, L2 (D (ee a) fun x => W.cv m f x - f x) + L2 fun x => W.cv m f x - f x) ≤ (3 * ↑N + 1) * b -/ linarith
lemma df_t (h : Cc f) : Tendsto (fun y => L2 (df y f)) (𝓝 0) (𝓝 0) := by
  have e y : L2 (df y f) = L2 f + L2 f - 2 * ∫ x, f (x - y) * f x :=
    (h.df y).l2.eq (((HI.mk (h.tr y).sq.i (integral_sub_right_eq_self (fun x => f x^2) y)).add h.l2).sub ((hI ((h.tr y).mul h).i).sm 2)) fun x => by unfold df; /-> y x : Cf N  ⊢ (f (x - y) - f x) ^ 2 = f (x - y) ^ 2 + f x ^ 2 - 2 * (f (x - y) * f x) -/ ring
  have c := h.c
  --> c : Continuous f
  have : Continuous fun y => ∫ x, f (x - y) * f x := continuousOn_univ.1 (continuousOn_integral_of_compact_support h.s (Continuous.continuousOn (by fun_prop)) fun p x _ m => by simp [image_eq_zero_of_notMem_tsupport m])
  exact Continuous.tendsto' (by simp only [e]; exact continuous_const.sub (continuous_const.mul this)) _ _ (by simp [df, L2])
lemma B_tri (l : LI V) (h : Ts f) (k : Ts g) : B V g g = B V f f + 2 * B V f (fun x => g x - f x) + B V (fun x => g x - f x) (fun x => g x - f x) := by
  simpa using B_quad l h (k.sub h) 1
lemma gd_of (K : Kato V) (s : Sy V) (P : ∀ f, Sm f → Ts f → Pauli up f → 0 ≤ B V f f) : Gd up V := by
  refine ⟨K, s, fun f h p => ?_⟩
  --> f : Cf N → ℝ;  h : Ts f;  p : Pauli up f  ⊢ 0 ≤ B V f f
  obtain ⟨C, C0, A⟩ := K.bd
  --> C : ℝ;  C0 : C > 0;  A : ∀ (f : Cf N → ℝ), Ts f → H1 f ≤ 2 * B V f f + C * L2 f ∧ B V f f ≤ C * H1 f
  obtain ⟨E, E0, A'⟩ := (K.sub (.const 1)).b
  --> E : ℝ;  E0 : E > 0
  --> A' : ∀ (f g : Cf N → ℝ), Ts f → Cc g → (∫ (x : Cf N), (V x - 1) * (f x * g x)) ^ 2 ≤ E * H1 f * L2 g
  have T : Tendsto (fun y => H1 (df y f)) (𝓝 0) (𝓝 0) := by
    simp only [H1_eq (h.df _), D_df h]
    --> ⊢ Tendsto (fun y => 1 / 2 * ∑ x, L2 (df y (D (ee x) f)) + L2 (df y f)) (𝓝 0) (𝓝 0)
    simpa using ((tendsto_finset_sum Finset.univ fun a _ => df_t (h.D (ee a))).const_mul 2⁻¹).add (df_t h.cc)
  suffices h : ∀ e > 0, 0 ≤ B V f f + 2 * (√(H1 f * e) + √(E * H1 f * e)) + C * e by
    --> h : ∀ e > 0, 0 ≤ B V f f + 2 * (√(H1 f * e) + √(E * H1 f * e)) + C * e
    have c : Continuous fun e => B V f f + 2 * (√(H1 f * e) + √(E * H1 f * e)) + C * e := by fun_prop
    simpa using ge_of_tendsto' ((c.tendsto 0).comp ep_t) fun n => h _ (ep_pos n)
  intro e e0
  --> e : ℝ;  e0 : e > 0
  obtain ⟨r, r0, hr⟩ := Metric.nhds_basis_closedBall.eventually_iff.1 (T.eventually_le_const (u := e/(3*N+1)) (by positivity))
  --> r : ℝ;  r0 : 0 < r;  hr : ∀ ⦃x : Cf N⦄, x ∈ Metric.closedBall 0 r → H1 (df x f) ≤ e / (3 * ↑N + 1)
  obtain ⟨m, M, -⟩ := (mo_ex N).choose_spec r r0
  --> m : Cf N → ℝ;  M : Mo r m
  obtain ⟨a, k, b⟩ := M.cv h p
  --> a : Sm (cv m f);  k : Ts (cv m f);  b : Pauli up (cv m f)
  have q := M.h1 h k fun y e => hr (by simpa using e)
  --> q : (H1 fun x => cv m f x - f x) ≤ (3 * ↑N + 1) * (e / (3 * ↑N + 1))
  rw [mul_div_cancel₀ _ (by positivity)] at q
  --> q : (H1 fun x => cv m f x - f x) ≤ e
  have z := P _ a k b
  --> z : 0 ≤ B V (cv m f) (cv m f)
  have d := k.sub h
  --> d : Ts fun x => cv m f x - f x
  rw [B_tri K.l h k, B_one K.l h d] at z
  --> z : 0 ≤ B V f f + 2 * ((B (fun x => 1) f fun x => cv m f x - f x) + ∫ (x : Cf N), (V x - 1) * (f x * (cv m f x - f x))) + B V (fun x => cv m f x - f x) fun x => cv m f x - f x
  have n := H1_nn h
  --> n : 0 ≤ H1 f
  have a1 := Real.le_sqrt_of_sq_le ((H1_cs h d).trans (mul_le_mul_of_nonneg_left q n))
  --> a1 : (B (fun x => 1) f fun x => cv m f x - f x) ≤ √(H1 f * e)
  have a2 := Real.le_sqrt_of_sq_le ((A' _ _ h d.cc).trans (mul_le_mul_of_nonneg_left ((L2_le d).trans q) (by positivity)))
  --> a2 : ∫ (x : Cf N), (V x - 1) * (f x * (cv m f x - f x)) ≤ √(E * H1 f * e)
  linarith [(A _ d).2.trans (mul_le_mul_of_nonneg_left q C0.le)]
lemma Gd.reg (G : Gd up V) (ex : ∀ e > 0, ∃ f, Ts f ∧ Pauli up f ∧ L2 f = 1 ∧ B V f f ≤ e) :
    ∃ (a b c : ℝ) (d : Ix N → Ix N → ℝ), ∀ r > 0, r ≤ 1 → ∃ f, Sm f ∧ Ts f ∧ Pauli up f ∧ B V f f ≤ a * r^2 ∧ 1/2 ≤ L2 f + b * r^2 ∧ H1 f ≤ c ∧ ∀ i j, L2 (D (ee j) (D (ee i) f)) ≤ d i j := by
  obtain ⟨C, C0, A⟩ := G.k.bd
  --> C : ℝ;  C0 : C > 0;  A : ∀ (f : Cf N → ℝ), Ts f → H1 f ≤ 2 * B V f f + C * L2 f ∧ B V f f ≤ C * H1 f
  obtain ⟨E, E0, w⟩ := G.weak
  --> E : ℝ;  E0 : E > 0
  --> w : ∀ (f g : Cf N → ℝ), Ts f → Pauli up f → Ts g → B V f g ^ 2 ≤ E * B V f f * H1 g
  obtain ⟨F, F0, tr⟩ := df_H1 G.k
  --> F : ℝ;  F0 : F > 0
  --> tr : ∀ (f : Cf N → ℝ) (d : ℝ), Ts f → 0 ≤ d → (∀ (g : Cf N → ℝ), Ts g → B V f g ^ 2 ≤ d * H1 g) → ∀ (y : Cf N), H1 (df y f) ≤ 8 * d + F * H1 f * (12 * ↑N) * ‖y‖ ^ 2
  obtain ⟨c, hc⟩ := mo_ex N
  --> c : Ix N → ℝ;  hc : ∀ r > 0, ∃ m, Mo r m ∧ ∀ (a : Ix N), ∫ (x : Cf N), |D (ee a) m x| = c a / r
  let Q := 8*E + F * (2+C) * (12*N)
  have Q0 : 0 < Q := by positivity
  refine ⟨2+2*C*((3*N+1)*Q), (3*N+1)*Q, 2*(2+C)+2*((3*N+1)*Q), fun j _ => c j^2*(2*Q), fun r r0 r1 => ?_⟩
  --> r : ℝ;  r0 : r > 0;  r1 : r ≤ 1
  --> ⊢ ∃ f, Sm f ∧ Ts f ∧ Pauli up f ∧ B V f f ≤ (2 + 2 * C * ((3 * ↑N + 1) * Q)) * r ^ 2 ∧ 1 / 2 ≤ L2 f + (3 * ↑N + 1) * Q * r ^ 2 ∧ H1 f ≤ 2 * (2 + C) + 2 * ((3 * ↑N + 1) * Q) ∧ ∀ (i j : Ix N), L2 (D (ee j) (D (ee i) f)) ≤ (fun j x => c j ^ 2 * (2 * Q)) i j
  obtain ⟨f, h, p, n, e⟩ := ex (r^2) (by positivity)
  --> f : Cf N → ℝ;  h : Ts f;  p : Pauli up f;  n : L2 f = 1;  e : B V f f ≤ r ^ 2
  have r2 : r^2 ≤ 1 := by nlinarith
  have h1 : H1 f ≤ 2+C := by have := (A f h).1; rw [n] at this; /-> this : H1 f ≤ 2 * B V f f + C * 1 -/ linarith
  have t y (hy : ‖y‖ ≤ r) : H1 (df y f) ≤ Q * r^2 := by
    refine (tr f (E*r^2) h (by positivity) (fun g k => (w f g h p k).trans (by have := H1_nn k; gcongr)) y).trans ?_
    --> ⊢ 8 * (E * r ^ 2) + F * H1 f * (12 * ↑N) * ‖y‖ ^ 2 ≤ Q * r ^ 2
    calc _ ≤ 8*(E*r^2) + F*(2+C)*(12*N)*r^2 := by gcongr
      _ = _ := by ring
  obtain ⟨m, M, hm⟩ := hc r r0
  --> m : Cf N → ℝ;  M : Mo r m;  hm : ∀ (a : Ix N), ∫ (x : Cf N), |D (ee a) m x| = c a / r
  obtain ⟨s, k, p'⟩ := M.cv h p
  --> s : Sm (cv m f);  k : Ts (cv m f);  p' : Pauli up (cv m f)
  have q := M.h1 h k t
  --> q : (H1 fun x => cv m f x - f x) ≤ (3 * ↑N + 1) * (Q * r ^ 2)
  have d := k.sub h
  --> d : Ts fun x => cv m f x - f x
  refine ⟨_, s, k, p', ?_, ?_, ?_, fun i j => ?_⟩
  --> ⊢ B V (cv m f) (cv m f) ≤ (2 + 2 * C * ((3 * ↑N + 1) * Q)) * r ^ 2
  · have := G.p _ (h.add (d.sm (-1))) fun i j n s x => by simp only [p i j n s x, p' i j n s x]; /-> i j : Fin N;  n : i ≠ j;  s : ↑i < up ↔ ↑j < up;  x : Fin N → Space  ⊢ -f x + -1 * (-cv m f x - -f x) = -(f x + -1 * (cv m f x - f x)) -/ ring
    --> this : 0 ≤ B V (fun x => f x + -1 * (cv m f x - f x)) fun x => f x + -1 * (cv m f x - f x)
    rw [B_quad G.k.l h d] at this
    --> this : 0 ≤ (B V f f + 2 * -1 * B V f fun x => cv m f x - f x) + (-1) ^ 2 * B V (fun x => cv m f x - f x) fun x => cv m f x - f x
    linarith [B_tri G.k.l h k, (A _ d).2.trans (mul_le_mul_of_nonneg_left q C0.le)]
  --> ⊢ 1 / 2 ≤ L2 (cv m f) + (3 * ↑N + 1) * Q * r ^ 2
  · have := h.cc.l2.le ((k.cc.l2.add d.cc.l2).sm 2) fun x => by linarith [sq_nonneg (2 * cv m f x - f x)]
    --> this : L2 f ≤ 2 * (L2 (cv m f) + L2 fun x => cv m f x - f x)
    linarith [L2_le d]
  --> ⊢ H1 (cv m f) ≤ 2 * (2 + C) + 2 * ((3 * ↑N + 1) * Q)
  · have := H1_nn (h.add (d.sm (-1)))
    --> this : 0 ≤ H1 fun x => f x + -1 * (cv m f x - f x)
    rw [H1, B_quad (li1 1) h d] at this
    --> this : 0 ≤ (B (fun x => 1) f f + 2 * -1 * B (fun x => 1) f fun x => cv m f x - f x) + (-1) ^ 2 * B (fun x => 1) (fun x => cv m f x - f x) fun x => cv m f x - f x
    unfold H1 at q h1 ⊢
    --> h1 : B (fun x => 1) f f ≤ 2 + C
    --> q : (B (fun x => 1) (fun x => cv m f x - f x) fun x => cv m f x - f x) ≤ (3 * ↑N + 1) * (Q * r ^ 2)
    --> ⊢ B (fun x => 1) (cv m f) (cv m f) ≤ 2 * (2 + C) + 2 * ((3 * ↑N + 1) * Q)
    linarith [B_tri (li1 1) h k, mul_le_mul_of_nonneg_left r2 (show 0 ≤ (3*N+1)*Q by positivity)]
  --> i j : Ix N  ⊢ L2 (D (ee j) (D (ee i) (cv m f))) ≤ (fun j x => c j ^ 2 * (2 * Q)) i j
  · have T : Ts (D (ee i) m) := ⟨(M.sm.D _).c1, (M.t.D _).s⟩
    have z : ∫ y, D (ee i) m y = 0 := by simpa using ibp (contDiff_const (c := 1)) M.t (ee i)
    rw [cv_comm, D_cv h.cc M.t, cv_comm, D_cv T.cc h]
    --> ⊢ L2 (cv (D (ee i) m) (D (ee j) f)) ≤ (fun j x => c j ^ 2 * (2 * Q)) i j
    have := cv_le T.cc (h.D (ee j)) (b := 2*Q*r^2) fun y hy => by
      --> y : Cf N;  hy : D (ee i) m y ≠ 0  ⊢ L2 (df y (D (ee j) f)) ≤ 2 * Q * r ^ 2
      have : y ∈ tsupport m := by by_contra c; /-> hc : ∀ r > 0, ∃ m, Mo r m ∧ ∀ (a : Ix N), ∫ (x : Cf N), |D (ee a) m x| = c✝ a / r;  hm : ∀ (a : Ix N), ∫ (x : Cf N), |D (ee a) m x| = c✝ a / r;  c : y ∉ tsupport m  ⊢ False -/ simp [D, fderiv_of_notMem_tsupport ℝ c] at hy
      have := t y (closure_minimal (t := {y | ‖y‖ ≤ r}) M.su (isClosed_le continuous_norm continuous_const) this)
      --> this : H1 (df y f) ≤ Q * r ^ 2
      rw [← D_df h]; /-> ⊢ L2 (D (ee j) (df y f)) ≤ 2 * Q * r ^ 2 -/ linarith [L2D_le (h.df y) j]
    --> this : (L2 fun x => cv (D (ee i) m) (D (ee j) f) x - (∫ (y : Cf N), D (ee i) m y) * D (ee j) f x) ≤ (∫ (y : Cf N), |D (ee i) m y|) ^ 2 * (2 * Q * r ^ 2)
    simp only [z, zero_mul, sub_zero, hm] at this
    --> this : (L2 fun x => cv (D (ee i) m) (D (ee j) f) x) ≤ (c i / r) ^ 2 * (2 * Q * r ^ 2)
    exact this.trans (le_of_eq (by field_simp))
end
section

variable {N up : ℕ} {f g u V R : Cf N → ℝ} {i : Fin N}
lemma D_out {x v} (h : x ∉ tsupport f) : D v f x = 0 := by simp [D, fderiv_of_notMem_tsupport ℝ h]
def St (up : ℕ) (i : Fin N) (g : Cf N → ℝ) := ∀ σ ∈ Gp N up, σ i = i → ∀ x, g (x ∘ σ) = sg σ * g x
lemma Gd.far (G : Gd up V) (k : Ts g) (s : St up i g) (h : ∀ x ∈ tsupport g, ∀ j ≠ i, ‖x j‖ < ‖x i‖) : 0 ≤ B V g g := by
  have a := G.p _ (k.as up) (as_p up g)
  --> a : 0 ≤ B V (As up g) (As up g)
  rw [B_as G.k.l G.s (k.as up) (as_p up g) k, mul_nonneg_iff_of_pos_left (gc_pos _ _), B_comm, B_as0 G.k.l k k] at a
  --> a : 0 ≤ ∑ σ, sg ↑σ * B V g (act (↑σ) g)
  have (σ : Gp N up) : sg σ.1 * B V g (act σ.1 g) = if σ.1 i = i then B V g g else 0 := by
    split_ifs with e
    --> e : ↑σ i = i  ⊢ sg ↑σ * B V g (act (↑σ) g) = B V g g
    · rw [show act σ.1 g = _ from funext (s _ σ.2 e), B_sm k, ← mul_assoc, sg_sq, one_mul]
    --> e : ¬↑σ i = i  ⊢ sg ↑σ * B V g (act (↑σ) g) = 0
    · refine mul_eq_zero_of_right _ (integral_eq_zero_of_ae (ae_of_all _ fun x => ?_))
      --> x : Cf N  ⊢ (fun x => 1 / 2 * kt g (act (↑σ) g) x + V x * (g x * act (↑σ) g x)) x = 0 x
      by_cases m : x ∈ tsupport g
      --> m : x ∈ tsupport g
      · have m' : x ∘ σ.1 ∉ tsupport g := fun m' => by
          --> m' : x ∘ ⇑↑σ ∈ tsupport g  ⊢ False
          have := h _ m' (σ.1.symm i) (by rw [Ne, Equiv.symm_apply_eq]; /-> ⊢ ¬i = ↑σ i -/ exact Ne.symm e)
          --> this : ‖(x ∘ ⇑↑σ) ((Equiv.symm ↑σ) i)‖ < ‖(x ∘ ⇑↑σ) i‖
          simp at this; /-> this : ‖x i‖ < ‖x (↑σ i)‖ -/ linarith [h x m _ e]
        have (a : Ix N) : D (ee a) (act σ.1 g) x = 0 := by simpa [D_out m'] using D_act k σ.1 (σ.1.symm a.1) a.2 x
        simp [kt, this, act, image_eq_zero_of_notMem_tsupport m']
      --> m : x ∉ tsupport g
      · simp [kt, D_out m, image_eq_zero_of_notMem_tsupport m]
  simp only [this] at a
  --> a : 0 ≤ ∑ x, if ↑x i = i then B V g g else 0
  by_contra! c
  --> c : B V g g < 0  ⊢ False
  refine a.not_gt (Finset.sum_neg' (fun σ _ => by split_ifs <;> linarith) ⟨1, by simp, by simpa⟩)
lemma chv (L : Cf N ≃L[ℝ] Cf N) (v : Cf N) {a} (h : HI f a) : ∃ c > 0, HI (fun x => f (L x - v)) (c * a) := by
  have d : LinearMap.det L.toLinearEquiv.toLinearMap ≠ 0 := L.toLinearEquiv.isUnit_det'.ne_zero
  have m : Measure.map L.toHomeomorph.toMeasurableEquiv volume = _ := Measure.map_linearMap_addHaar_eq_smul_addHaar volume d
  --> m : Measure.map (⇑L.toHomeomorph.toMeasurableEquiv) volume = ENNReal.ofReal |(LinearMap.det ↑↑L)⁻¹| • volume
  refine ⟨_, abs_pos.2 (inv_ne_zero d), ?_, ?_⟩
  --> ⊢ Integrable (fun x => f (L x - v)) volume
  · refine (integrable_map_equiv L.toHomeomorph.toMeasurableEquiv (fun x => f (x - v))).1 ?_
    --> ⊢ Integrable (fun x => f (x - v)) (Measure.map (⇑L.toHomeomorph.toMeasurableEquiv) volume)
    rw [m]; /-> ⊢ Integrable (fun x => f (x - v)) (ENNReal.ofReal |(LinearMap.det ↑↑L)⁻¹| • volume) -/ exact (h.i.comp_sub_right v).smul_measure ENNReal.ofReal_ne_top
  --> ⊢ ∫ (x : Cf N), f (L x - v) = |(LinearMap.det ↑↑L)⁻¹| * a
  · refine (integral_map_equiv L.toHomeomorph.toMeasurableEquiv (fun x => f (x - v))).symm.trans ?_
    --> ⊢ ∫ (y : Cf N), f (y - v) ∂Measure.map (⇑L.toHomeomorph.toMeasurableEquiv) volume = |(LinearMap.det ↑↑L)⁻¹| * a
    rw [m, integral_smul_measure, integral_sub_right_eq_self, h.e, ENNReal.toReal_ofReal (abs_nonneg _)]; /-> ⊢ |(LinearMap.det ↑↑L)⁻¹| • a = |(LinearMap.det ↑↑L)⁻¹| * a -/ rfl
def ki (i : Fin N) (f : Cf N → ℝ) (x : Cf N) := ∑ k, D (ee (i,k)) f x^2
lemma Ts.ki (h : Ts f) (i) : HI (ki i f) (∑ k, L2 (W.D (ee (i,k)) f)) := HI.sum _ fun k => (h.D _).l2
lemma Gd.ion (G : Gd up V) (l : LI R) (hR : ∀ x y : Cf N, (∀ j ≠ i, x j = y j) → R x = R y)
    (le : ∀ x, V x ≤ R x + ∑ j, 1/‖x i - x j‖) (k : Ts g) (s : St up i g) :
    ∃ a ≥ 0, HI (fun x => 1/2 * kt g g x + R x * (g x * g x) - 1/2 * ki i g x) a := by
  obtain ⟨a, I⟩ : ∃ a, HI (fun x => 1/2 * kt g g x + R x * (g x * g x) - 1/2 * ki i g x) a := ⟨_, (hB l k k).sub ((k.ki i).sm _)⟩
  refine ⟨a, ?_, I⟩
  --> ⊢ a ≥ 0
  obtain ⟨b, J⟩ : ∃ b, HI (ki i g) b := ⟨_, k.ki i⟩
  suffices h : ∀ t ∈ Set.Ioo (0:ℝ) 1, 0 ≤ a + t^2/2 * b + N * t * L2 g by
    --> h : ∀ t ∈ Set.Ioo 0 1, 0 ≤ a + t ^ 2 / 2 * b + ↑N * t * L2 g
    have c : Continuous fun t : ℝ => a + t^2/2 * b + N * t * L2 g := by fun_prop
    simpa using ge_of_tendsto ((c.tendsto 0).mono_left nhdsWithin_le_nhds) (eventually_of_mem (Ioo_mem_nhdsGT one_pos) h)
  rintro t ⟨t0, t1⟩
  --> t : ℝ;  t0 : 0 < t;  t1 : t < 1
  obtain ⟨M, M0, hM⟩ := k.s.isCompact.isBounded.exists_pos_norm_le
  --> M : ℝ;  M0 : M > 0;  hM : ∀ x ∈ tsupport g, ‖x‖ ≤ M
  obtain ⟨v, hv⟩ := exists_norm_eq Space (c := 2*M+1) (by positivity)
  --> v : Space;  hv : ‖v‖ = 2 * M + 1
  let L : Cf N ≃L[ℝ] Cf N := (LinearEquiv.piCongrRight fun j => LinearEquiv.smulOfNeZero ℝ Space (if j = i then t else 1) (by split_ifs <;> positivity)).toContinuousLinearEquiv
  have hL x j : L x j = (if j = i then t else 1) • x j := rfl
  let A : Cf N → Cf N := fun x => L x - Pi.single i v
  have Ai x : A x i = t • x i - v := by simp [A, hL]
  have Aj x j (h : j ≠ i) : A x j = x j := by simp [A, hL, h]
  have cA : ContDiff ℝ 1 A := L.contDiff.sub contDiff_const
  have T : Ts fun x => g (A x) := ⟨k.d.comp cA, k.s.comp_homeomorph (L.toHomeomorph.trans (Homeomorph.subRight (Pi.single i v)))⟩
  have S x (h : A x ∈ tsupport g) j (n : j ≠ i) : 1 ≤ t * (‖x i‖ - ‖x j‖) := by
    have a := (norm_le_pi_norm _ i).trans (hM _ h); have b := (norm_le_pi_norm _ j).trans (hM _ h)
    --> I : HI (fun x => 1 / 2 * kt g g x + R x * (g x * g x) - 1 / 2 * ki i g x) a✝;  J : HI (ki i g) b✝
    --> a : ‖A x i‖ ≤ M;  b : ‖A x j‖ ≤ M
    rw [Ai, norm_sub_rev] at a; rw [Aj _ _ n] at b
    --> a : ‖v - t • x i‖ ≤ M;  b : ‖x j‖ ≤ M
    have := norm_sub_norm_le v (t • x i)
    --> this : ‖v‖ - ‖t • x i‖ ≤ ‖v - t • x i‖
    rw [norm_smul, Real.norm_of_nonneg t0.le] at this; /-> this : ‖v‖ - t * ‖x i‖ ≤ ‖v - t • x i‖ -/ nlinarith
  have P := G.far (i := i) T (fun σ m e x => by
    --> σ : Pm N;  m : σ ∈ Gp N up;  e : σ i = i;  x : Fin N → Space  ⊢ g (A (x ∘ ⇑σ)) = sg σ * g (A x)
    rw [← s σ m e]; congr 1; funext j
    --> j : Fin N  ⊢ A (x ∘ ⇑σ) j = (A x ∘ ⇑σ) j
    by_cases n : j = i
    --> n : j = i
    · simp [n, e, Ai]
    --> n : ¬j = i
    · simp [Aj _ _ n, Aj _ (σ j) fun h => n (σ.injective (h.trans e.symm))]) (fun x m j n => by
      --> x : Cf N;  m : x ∈ tsupport fun x => g (A x);  j : Fin N;  n : j ≠ i  ⊢ ‖x j‖ < ‖x i‖
      have := S x (tsupport_comp_subset_preimage g cA.continuous m) j n; /-> this : 1 ≤ t * (‖x i‖ - ‖x j‖) -/ nlinarith)
  --> P : 0 ≤ B V (fun x => g (A x)) fun x => g (A x)
  have DA j m x : D (ee (j,m)) (fun x => g (A x)) x = (if j = i then t else 1) * D (ee (j,m)) g (A x) := by
    have e : L (ee (j,m)) = (if j = i then t else 1) • ee (j,m) := by
      funext l; rw [hL, Pi.smul_apply]; /-> l : Fin N  ⊢ (if l = i then t else 1) • ee (j, m) l = (if j = i then t else 1) • ee (j, m) l -/ by_cases h : l = j <;> simp [ee, h]
    have (r : ℝ) : A (x + r • ee (j,m)) = A x + r • L (ee (j,m)) := by simp only [A, map_add, map_smul]; /-> ⊢ L x + r • L (ee (j, m)) - Pi.single i v = L x - Pi.single i v + r • L (ee (j, m)) -/ abel
    rw [D_of T.d (d := D (L (ee (j,m))) g (A x)) (by simp only [this]; exact line0 k.d _ _), e, D, map_smul]; /-> ⊢ (if j = i then t else 1) • (fderiv ℝ g (A x)) (ee (j, m)) = (if j = i then t else 1) * D (ee (j, m)) g (A x) -/ rfl
  obtain ⟨c, c0, Q⟩ := chv L (Pi.single i v) ((I.add (J.sm (t^2/2))).add (k.cc.l2.sm (N*t)))
  --> c : ℝ;  c0 : c > 0
  --> Q : HI (fun x => 1 / 2 * kt g g (L x - Pi.single i v) + R (L x - Pi.single i v) * (g (L x - Pi.single i v) * g (L x - Pi.single i v)) - 1 / 2 * ki i g (L x - Pi.single i v) + t ^ 2 / 2 * ki i g (L x - Pi.single i v) + ↑N * t * g (L x - Pi.single i v) ^ 2) (c * (a + t ^ 2 / 2 * b + ↑N * t * L2 g))
  refine (mul_nonneg_iff_of_pos_left c0).1 (P.trans ((hB G.k.l T T).le Q fun x => ?_))
  --> x : Cf N
  --> ⊢ 1 / 2 * kt (fun x => g (A x)) (fun x => g (A x)) x + V x * (g (A x) * g (A x)) ≤ 1 / 2 * kt g g (L x - Pi.single i v) + R (L x - Pi.single i v) * (g (L x - Pi.single i v) * g (L x - Pi.single i v)) - 1 / 2 * ki i g (L x - Pi.single i v) + t ^ 2 / 2 * ki i g (L x - Pi.single i v) + ↑N * t * g (L x - Pi.single i v) ^ 2
  rw [show L x - Pi.single i v = A x from rfl, hR (A x) x (Aj x)]
  --> ⊢ … ≤ 1 / 2 * kt g g (A x) + R x * (g (A x) * g (A x)) - 1 / 2 * ki i g (A x) + t ^ 2 / 2 * ki i g (A x) + ↑N * t * g (A x) ^ 2
  have e : kt (fun x => g (A x)) (fun x => g (A x)) x - kt g g (A x) = (t^2-1) * ki i g (A x) := by
    simp only [kt, ← Finset.sum_sub_distrib, DA]
    --> ⊢ ∑ x_1, ((if x_1.1 = i then t else 1) * D (ee (x_1.1, x_1.2)) g (A x) * ((if x_1.1 = i then t else 1) * D (ee (x_1.1, x_1.2)) g (A x)) - D (ee x_1) g (A x) * D (ee x_1) g (A x)) = (t ^ 2 - 1) * ki i g (A x)
    rw [Fintype.sum_prod_type, Fintype.sum_eq_single i (fun j n => by simp [n]), ki, Finset.mul_sum]
    --> ⊢ ∑ y, ((if (i, y).1 = i then t else 1) * D (ee ((i, y).1, (i, y).2)) g (A x) * ((if (i, y).1 = i then t else 1) * D (ee ((i, y).1, (i, y).2)) g (A x)) - D (ee (i, y)) g (A x) * D (ee (i, y)) g (A x)) = ∑ i_1, (t ^ 2 - 1) * D (ee (i, i_1)) g (A x) ^ 2
    exact Finset.sum_congr rfl fun _ _ => by simp; /-> x✝¹ : Fin 3;  x✝ : x✝¹ ∈ Finset.univ  ⊢ t * D (ee (i, x✝¹)) g (A x) * (t * D (ee (i, x✝¹)) g (A x)) - D (ee (i, x✝¹)) g (A x) * D (ee (i, x✝¹)) g (A x) = (t ^ 2 - 1) * D (ee (i, x✝¹)) g (A x) ^ 2 -/ ring
  have : V x * g (A x)^2 ≤ (R x + N * t) * g (A x)^2 := by
    by_cases m : A x ∈ tsupport g
    --> m : A x ∈ tsupport g
    · have : ∑ j, 1/‖x i - x j‖ ≤ ∑ j : Fin N, t := Finset.sum_le_sum fun j _ => by
        --> j : Fin N;  x✝ : j ∈ Finset.univ  ⊢ 1 / ‖x i - x j‖ ≤ t
        by_cases n : j = i
        --> n : j = i
        · simp [n, t0.le]
        --> n : ¬j = i
        · exact div_le_of_le_mul₀ (norm_nonneg _) t0.le ((S x m j n).trans (by gcongr; /-> ⊢ ‖x i‖ - ‖x j‖ ≤ ‖x i - x j‖ -/ exact norm_sub_norm_le _ _))
      rw [Fin.sum_const, nsmul_eq_mul] at this
      --> this : ∑ j, 1 / ‖x i - x j‖ ≤ ↑N * t
      gcongr; /-> ⊢ V x ≤ R x + ↑N * t -/ linarith [le x]
    --> m : A x ∉ tsupport g
    · simp [image_eq_zero_of_notMem_tsupport m]
  linarith
end
section

variable {N up : ℕ} {f g : Cf N → ℝ} {w : Space → ℝ}
lemma slice (i : Fin N) (h : Integrable f) (s : ∀ x, Integrable (fun y => f (update x i y)) → 0 ≤ ∫ y, f (update x i y)) : 0 ≤ ∫ x, f x := by
  cases N with
  --> f : Cf 0 → ℝ;  i : Fin 0
  --> s : ∀ (x : Fin 0 → Space), Integrable (fun y => f (update x i y)) volume → 0 ≤ ∫ (y : Space), f (update x i y)
  --> ⊢ 0 ≤ ∫ (x : Cf 0), f x
  | zero => exact i.elim0
  | succ n =>
    --> n : ℕ;  f : Cf (n + 1) → ℝ;  i : Fin (n + 1);  s : ∀ (x : Fin (n + 1) → Space), …
    --> ⊢ 0 ≤ ∫ (x : Cf (n + 1)), f x
    have m := (volume_preserving_piFinSuccAbove (fun _ : Fin (n+1) => Space) i).symm
    --> m : MeasurePreserving (⇑(MeasurableEquiv.piFinSuccAbove (fun x => Space) i).symm) volume volume
    rw [← m.integral_comp']
    --> ⊢ 0 ≤ ∫ (x : Space × (Fin n → Space)), f ((MeasurableEquiv.piFinSuccAbove (fun x => Space) i).symm x) ∂volume
    refine le_of_le_of_eq (integral_nonneg fun x => ?_) (integral_prod_symm _ (m.integrable_comp_of_integrable h)).symm
    --> x : Fin n → Space
    --> ⊢ 0 x ≤ ∫ (x_1 : Space), (f ∘ ⇑(MeasurableEquiv.piFinSuccAbove (fun x => Space) i).symm) (x_1, x)
    have := s (i.insertNth 0 x)
    --> this : Integrable (fun y => f (update (i.insertNth 0 x) i y)) volume → 0 ≤ ∫ (y : Space), f (update (i.insertNth 0 x) i y)
    simp only [Fin.update_insertNth] at this
    --> this : Integrable (fun y => f (i.insertNth y x)) volume → 0 ≤ ∫ (y : Space), f (i.insertNth y x)
    by_cases I : Integrable fun y : Space => f (i.insertNth y x)
    --> I : Integrable (fun y => f (i.insertNth y x)) volume
    · exact this I
    --> I : ¬Integrable (fun y => f (i.insertNth y x)) volume
    · exact (integral_undef I).ge
lemma slice0 (i : Fin N) (h : Integrable f) (s : ∀ x, ∫ y, f (update x i y) = 0) : ∫ x, f x = 0 :=
  le_antisymm (by simpa [integral_neg] using slice i h.neg fun x _ => by simp [integral_neg, s]) (slice i h fun x _ => (s x).ge)
structure BM (w : Space → ℝ) : Prop where
  m : Measurable w
  s : HasCompactSupport w
  b : ∃ C, ∀ y, ‖w y‖ ≤ C
lemma BM.lp (h : BM w) (p) : MemLp w p := h.s.memLp_of_bound h.m.aestronglyMeasurable _ (ae_of_all _ h.b.choose_spec)
lemma BM.i (h : BM w) : Integrable w := memLp_one_iff_integrable.1 (h.lp 1)
lemma BM.ic (h : BM w) {u : Space → ℝ} (c : Continuous u) : Integrable fun y => w y * u y :=
  (h.i.integrableOn.mul_continuousOn c.continuousOn h.s).integrable_of_forall_notMem_eq_zero fun x m => by simp [image_eq_zero_of_notMem_tsupport m]
def mi (w : Space → ℝ) (f : Cf N → ℝ) (i : Fin N) (x : Cf N) := ∫ y, w y * f (update x i y)
def Pj (w : Space → ℝ) (f : Cf N → ℝ) (i : Fin N) (x : Cf N) := w (x i) * mi w f i x
lemma Pj_up (i x y) : Pj w f i (update x i y) = w y * mi w f i x := by simp [Pj, mi]
lemma BM.pj (h : BM w) (c : Cc f) (i) : MemLp (Pj w f i) 2 := by
  obtain ⟨a, ha⟩ := h.b
  --> a : ℝ;  ha : ∀ (y : Space), ‖w y‖ ≤ a
  obtain ⟨b, hb⟩ := c.s.exists_bound_of_continuous c.c
  --> b : ℝ;  hb : ∀ (x : Cf N), ‖f x‖ ≤ b
  obtain ⟨r, r0, hr⟩ := h.s.isCompact.isBounded.exists_pos_norm_le
  --> r : ℝ;  r0 : r > 0;  hr : ∀ x ∈ tsupport w, ‖x‖ ≤ r
  obtain ⟨s, s0, hs⟩ := c.s.isCompact.isBounded.exists_pos_norm_le
  --> s : ℝ;  s0 : s > 0;  hs : ∀ x ∈ tsupport f, ‖x‖ ≤ s
  have cs : HasCompactSupport (Pj w f i) := HasCompactSupport.of_support_subset_isCompact (isCompact_closedBall 0 (r+s)) fun x m => by
    --> x : Cf N;  m : x ∈ support (Pj w f i)  ⊢ x ∈ Metric.closedBall 0 (r + s)
    obtain ⟨m1, m2⟩ := mul_ne_zero_iff.1 m
    --> m1 : w (x i) ≠ 0;  m2 : mi w f i x ≠ 0
    obtain ⟨y, hy⟩ : ∃ y, f (update x i y) ≠ 0 := by by_contra! c; /-> c : ∀ (y : Space), f (update x i y) = 0  ⊢ False -/ simp [mi, c] at m2
    rw [mem_closedBall_zero_iff, pi_norm_le_iff_of_nonneg (by positivity)]; intro j
    --> j : Fin N  ⊢ ‖x j‖ ≤ r + s
    by_cases e : j = i
    --> e : j = i
    · rw [e]; /-> ⊢ ‖x i‖ ≤ r + s -/ linarith [hr _ (subset_tsupport _ m1)]
    --> e : ¬j = i
    · have := (norm_le_pi_norm _ j).trans (hs _ (subset_tsupport _ hy)); rw [update_of_ne e] at this; /-> this : ‖x j‖ ≤ s -/ linarith
  have m : StronglyMeasurable fun p : Cf N × Space => w p.2 * f (update p.1 i p.2) := ((h.m.comp measurable_snd).mul (c.c.measurable.comp measurable_update')).stronglyMeasurable
  exact cs.memLp_of_bound ((h.m.comp (measurable_pi_apply i)).mul (m.integral_prod_right' (ν := volume)).measurable).aestronglyMeasurable (a * ∫ y, ‖w y‖ * b)
    (ae_of_all _ fun x => norm_mul_le_of_le (ha _) (norm_integral_le_of_norm_le (h.i.norm.mul_const b) (ae_of_all _ fun y => norm_mul_le_of_le le_rfl (hb _))))
lemma BM.self (h : BM w) (c : Cc f) (i) : ∫ x, Pj w f i x * Pj w f i x = (∫ y, w y^2) * ∫ x, Pj w f i x * f x := by
  have I := (hI ((h.pj c i).integrable_mul (h.pj c i))).sub ((hI ((h.pj c i).integrable_mul (c.c.memLp_of_hasCompactSupport (p := 2) c.s))).sm (∫ y, w y^2))
  --> I : HI (fun x => (Pj w f i * Pj w f i) x - (∫ (y : Space), w y ^ 2) * (Pj w f i * f) x) ((∫ (x : Cf N), (Pj w f i * Pj w f i) x) - (∫ (y : Space), w y ^ 2) * ∫ (x : Cf N), (Pj w f i * f) x)
  refine sub_eq_zero.1 (I.e.symm.trans (slice0 i I.i fun x => ?_))
  --> x : Fin N → Space
  --> ⊢ ∫ (y : Space), (Pj w f i * Pj w f i) (update x i y) - (∫ (y : Space), w y ^ 2) * (Pj w f i * f) (update x i y) = 0
  have cc := c.c
  --> cc : Continuous f
  trans ∫ y, (mi w f i x^2 * w y^2 - ((∫ y, w y^2) * mi w f i x) * (w y * f (update x i y)))
  --> ⊢ … = ∫ (y : Space), mi w f i x ^ 2 * w y ^ 2 - (∫ (y : Space), w y ^ 2) * mi w f i x * (w y * f (update x i y))
  · congr 1; ext y; simp only [Pi.mul_apply, Pj_up]; /-> y : Space  ⊢ w y * mi w f i x * (w y * mi w f i x) - (∫ (y : Space), w y ^ 2) * (w y * mi w f i x * f (update x i y)) = … -/ ring
  --> ⊢ ∫ (y : Space), mi w f i x ^ 2 * w y ^ 2 - (∫ (y : Space), w y ^ 2) * mi w f i x * (w y * f (update x i y)) = 0
  · rw [integral_sub ((h.lp 2).integrable_sq.const_mul _) ((h.ic (by fun_prop)).const_mul _), integral_const_mul, integral_const_mul, ← mi]; /-> ⊢ (mi w f i x ^ 2 * ∫ (a : Space), w a ^ 2) - (∫ (y : Space), w y ^ 2) * mi w f i x * mi w f i x = 0 -/ ring
lemma BM.orth (h : BM w) (c : Cc f) {i j} (n : i ≠ j) (p : ∀ x, f (x ∘ Equiv.swap i j) = - f x) : ∫ x, Pj w f i x * Pj w f j x = 0 := by
  refine slice0 i ((h.pj c i).integrable_mul (h.pj c j)) fun x => ?_
  --> x : Fin N → Space  ⊢ ∫ (y : Space), Pj w f i (update x i y) * Pj w f j (update x i y) = 0
  obtain ⟨b, hb⟩ := c.s.exists_bound_of_continuous c.c
  --> b : ℝ;  hb : ∀ (x : Cf N), ‖f x‖ ≤ b
  have cc := c.c
  --> cc : Continuous f
  let F (y z : Space) := w y * w z * f (update (update x i y) j z)
  have s := integral_integral_swap (f := F) (μ := volume) (ν := volume) ((h.i.mul_prod h.i).mul_bdd (g := fun q : Space × Space => f (update (update x i q.1) j q.2)) (Continuous.aestronglyMeasurable (by fun_prop)) (ae_of_all _ fun _ => hb _))
  --> s : ∫ (x : Space) (y : Space), F x y = ∫ (y : Space) (x : Space), F x y
  have a : ∫ z, ∫ y, F y z = - ∫ y, ∫ z, F y z := by
    simp only [← integral_neg]; congr 1; ext y; congr 1; ext z
    --> y z : Space  ⊢ F z y = -F y z
    simp only [F]; rw [← mul_neg, ← p, mul_comm (w y)]; congr 2; funext k
    --> k : Fin N  ⊢ update (update x i z) j y k = (update (update x i y) j z ∘ ⇑(Equiv.swap i j)) k
    simp only [comp_apply, update_apply, Equiv.swap_apply_def]; /-> ⊢ (if k = j then y else if k = i then z else x k) = if (if k = i then j else if k = j then i else k) = j then z else if (if k = i then j else if k = j then i else k) = i then y else x (if k = i then j else if k = j then i else k) -/ grind
  trans mi w f i x * w (x j) * ∫ y, ∫ z, F y z
  --> ⊢ … = mi w f i x * w (x j) * ∫ (y : Space) (z : Space), F y z
  · simp only [Pj_up]; generalize mi w f i x = m
    --> m : ℝ
    --> ⊢ ∫ (y : Space), w y * m * Pj w f j (update x i y) = m * w (x j) * ∫ (y : Space) (z : Space), F y z
    simp only [Pj, mi, ← integral_const_mul, update_of_ne n.symm, F]; congr 1; ext y; congr 1; ext z; /-> y z : Space  ⊢ w y * m * (w (x j) * (w z * f (update (update x i y) j z))) = m * w (x j) * (w y * w z * f (update (update x i y) j z)) -/ ring
  --> ⊢ mi w f i x * w (x j) * ∫ (y : Space) (z : Space), F y z = 0
  · exact mul_eq_zero_of_right _ (by linarith)
lemma BM.bes (h : BM w) (c : Cc f) (p : Pauli up f) : ∃ a : Fin N → ℝ, ∑ i, a i ≤ 2 * (∫ y, w y^2) * L2 f ∧ ∀ i, HI (fun x => Pj w f i x * f x) (a i) := by
  have I i : HI (fun x => Pj w f i x * f x) _ := hI (f := fun x => Pj w f i x * f x) ((h.pj c i).integrable_mul (c.c.memLp_of_hasCompactSupport (p := 2) c.s))
  --> I : ∀ (i : Fin N), HI (fun x => Pj w f i x * f x) (∫ (x : Cf N), Pj w f i x * f x)
  refine ⟨_, ?_, I⟩
  --> ⊢ ∑ i, ∫ (x : Cf N), Pj w f i x * f x ≤ (2 * ∫ (y : Space), w y ^ 2) * L2 f
  have K (s : Finset (Fin N)) (hs : ∀ i ∈ s, ∀ j ∈ s, (i.val < up ↔ j.val < up)) : ∑ i ∈ s, ∫ x, Pj w f i x * f x ≤ (∫ y, w y^2) * L2 f := by
    have J := (HI.sum s fun i => HI.sum s fun j => hI (f := fun x => Pj w f i x * Pj w f j x) ((h.pj c i).integrable_mul (h.pj c j))).cg (fun x => (Finset.sum_mul_sum _ _ _ _).symm) (b := (∫ y, w y^2) * ∑ i ∈ s, ∫ x, Pj w f i x * f x) (by
      --> ⊢ ∑ i ∈ s, ∑ i_1 ∈ s, ∫ (x : Cf N), Pj w f i x * Pj w f i_1 x = (∫ (y : Space), w y ^ 2) * …
      rw [Finset.mul_sum]; refine Finset.sum_congr rfl fun i m => ?_
      --> i : Fin N;  m : i ∈ s
      --> ⊢ ∑ i_1 ∈ s, ∫ (x : Cf N), Pj w f i x * Pj w f i_1 x = (∫ (y : Space), w y ^ 2) * ∫ (x : Cf N), Pj w f i x * f x
      rw [Finset.sum_eq_single_of_mem i m fun j m' n => h.orth c n.symm (p i j n.symm (hs i m j m')), h.self c])
    --> J : HI (fun x => (∑ i ∈ s, Pj w f i x) * ∑ j ∈ s, Pj w f j x) ((∫ (y : Space), w y ^ 2) * ∑ i ∈ s, ∫ (x : Cf N), Pj w f i x * f x)
    have := disc fun t => le_of_le_of_eq (integral_nonneg fun x => by
      --> t : ℝ;  x : Cf N
      --> ⊢ 0 x ≤ f x ^ 2 + 2 * t * ∑ i ∈ s, Pj w f i x * f x + t ^ 2 * ((∑ i ∈ s, Pj w f i x) * ∑ j ∈ s, Pj w f j x)
      dsimp; rw [← Finset.sum_mul]; linarith [sq_nonneg (f x + t * ∑ i ∈ s, Pj w f i x)]) ((c.l2.add ((HI.sum s I).sm (2*t))).add (J.sm (t^2))).e
    --> this : (∑ i ∈ s, ∫ (x : Cf N), Pj w f i x * f x) ^ 2 ≤ L2 f * ((∫ (y : Space), w y ^ 2) * ∑ i ∈ s, ∫ (x : Cf N), Pj w f i x * f x)
    have n : 0 ≤ (∫ y, w y^2) * L2 f := mul_nonneg (integral_nonneg fun _ => sq_nonneg _) (L2_nn f)
    by_contra! q; /-> q : (∫ (y : Space), w y ^ 2) * L2 f < ∑ i ∈ s, ∫ (x : Cf N), Pj w f i x * f x  ⊢ False -/ linarith [mul_pos (n.trans_lt q) (sub_pos.2 q)]
  rw [← Finset.sum_filter_add_sum_filter_not _ fun i : Fin N => i.val < up]
  --> ⊢ (∑ x with ↑x < up, ∫ (x_1 : Cf N), Pj w f x x_1 * f x_1) + ∑ x with ¬↑x < up, ∫ (x_1 : Cf N), Pj w f x x_1 * f x_1 ≤ (2 * ∫ (y : Space), w y ^ 2) * L2 f
  linarith [K (Finset.univ.filter fun i => i.val < up) (by grind), K (Finset.univ.filter fun i => ¬ i.val < up) (by grind)]
end
section

variable {N up : ℕ} {f g u V V' R Y : Cf N → ℝ} {i : Fin N} {v : Cf N}
lemma WD.add (h : WD v V V') (k : WD v R Y) : WD v (fun x => V x + R x) (fun x => V' x + Y x) := ⟨fun f t => ((h.h f t).add (k.h f t)).cg (fun x => by ring) (by ring)⟩
lemma WD.sub (h : WD v V V') (k : WD v R Y) : WD v (fun x => V x - R x) (fun x => V' x - Y x) := ⟨fun f t => ((h.h f t).sub (k.h f t)).cg (fun x => by ring) (by ring)⟩
lemma WD.sm (h : WD v V V') (c : ℝ) : WD v (fun x => c * V x) (fun x => c * V' x) := ⟨fun f t => ((h.h f t).sm c).cg (fun x => by ring) (by ring)⟩
lemma WD.sum {ι} (s : Finset ι) {V V' : ι → Cf N → ℝ} (h : ∀ i, WD v (V i) (V' i)) : WD v (fun x => ∑ i ∈ s, V i x) (fun x => ∑ i ∈ s, V' i x) :=
  ⟨fun f t => (HI.sum s fun i => (h i).h f t).cg (fun x => by simp [Finset.sum_mul]) (by simp)⟩
lemma wd_inv (l : LI R) (h : ∀ x (t : ℝ), R (x + t • v) = R x) : WD v R fun _ => 0 := by
  refine ⟨fun f t => (hI ((t.D v).li l)).cg (by simp) ?_⟩
  --> f : Cf N → ℝ;  t : Ts f  ⊢ ∫ (x : Cf N), R x * D v f x = 0
  have l' : LI fun x => R (-x) := li_of fun g k => by
    --> g : Cf N → ℝ;  k : Ts g  ⊢ Integrable (fun x => R (-x) * g x ^ 2) volume
    have : Cc fun x => g (-x) := ⟨k.cc.c.comp continuous_neg, k.s.comp_homeomorph (Homeomorph.neg _)⟩
    simpa using (this.sq.li l).comp_neg
  have d := (t.s.hasFDerivAt_convolution_right (ContinuousLinearMap.mul ℝ ℝ) l' t.d 0).hasLineDerivAt v
  --> d : HasLineDerivAt ℝ (convolution (fun x => R (-x)) f (ContinuousLinearMap.mul ℝ ℝ) volume) ((convolution (fun x => R (-x)) (fderiv ℝ f) (ContinuousLinearMap.precompR (Cf N) (ContinuousLinearMap.mul ℝ ℝ)) volume 0) v) 0 v
  rw [convolution_precompR_apply _ l' (t.s.fderiv ℝ) (t.d.continuous_fderiv (by simp))] at d
  --> d : HasLineDerivAt ℝ … (convolution (fun x => R (-x)) (fun a => (fderiv ℝ f a) v) (ContinuousLinearMap.mul ℝ ℝ) volume 0) 0 v
  have e (s : ℝ) : ∫ x, R (-x) * f (s • v - x) = ∫ x, R (-x) * f (-x) := by
    rw [← integral_add_left_eq_self _ (s • v)]; congr 1; ext x
    --> x : Cf N  ⊢ R (-(s • v + x)) * f (s • v - (s • v + x)) = R (-x) * f (-x)
    rw [neg_add_rev, ← neg_smul, h]; /-> ⊢ R (-x) * f (s • v - (s • v + x)) = R (-x) * f (-x) -/ simp
  simp only [HasLineDerivAt, convolution_mul, zero_add, e, zero_sub] at d
  --> d : HasDerivAt (fun t => ∫ (x : Cf N), R (-x) * f (-x)) (∫ (t : Cf N), R (-t) * (fderiv ℝ f (-t)) v ∂volume) 0
  rw [← integral_neg_eq_self]; /-> ⊢ ∫ (x : Cf N), R (-x) * D v f (-x) = 0 -/ exact d.unique (hasDerivAt_const _ _)
section
variable (Z : ℕ → ℝ) (Q : ℕ → Space)
def Vn (y : Space) := ∑ n ∈ Finset.range 11, Z n * (1/‖y - Q n‖)
def Pot (c : ℝ) (x : Cf N) := ∑ i, (1/2 * ∑ j, 1/‖x i - x j‖ - Vn Z Q (x i)) + c
def Vi (i : Fin N) (x : Cf N) := ∑ j, 1/‖x i - x j‖ - Vn Z Q (x i)
def Fo (i : Fin N) (k : Fin 3) (x : Cf N) := ∑ j, (x i - x j) k/‖x i - x j‖^3 - ∑ n ∈ Finset.range 11, Z n * ((x i - Q n) k/‖x i - Q n‖^3)
lemma k_n (i : Fin N) : Kato fun x => Vn Z Q (x i) := Kato.sum _ fun n => (rc1 i _).kato.sm _
lemma k_e (i : Fin N) : Kato fun x => ∑ j, 1/‖x i - x j‖ := Kato.sum _ fun j => by
  --> ⊢ Kato fun x => 1 / ‖x i - x j‖
  by_cases h : j = i
  --> h : j = i
  · simpa [h] using Kato.const 0
  --> h : ¬j = i
  · exact (rc2 h).kato
lemma k_pot (c) : Kato (Pot (N := N) Z Q c) := (Kato.sum _ fun i => ((k_e i).sm _).sub (k_n Z Q i)).add (.const c)
lemma k_vi (i : Fin N) : Kato (Vi Z Q i) := (k_e i).sub (k_n Z Q i)
lemma sy_pot (c) : Sy (Pot (N := N) Z Q c) := fun σ x => by
  --> ⊢ Pot Z Q c (x ∘ ⇑σ) = Pot Z Q c x
  unfold Pot; congr 1; refine Fintype.sum_equiv σ _ _ fun i => ?_
  --> i : Fin N
  --> ⊢ 1 / 2 * ∑ j, 1 / ‖(x ∘ ⇑σ) i - (x ∘ ⇑σ) j‖ - Vn Z Q ((x ∘ ⇑σ) i) = 1 / 2 * ∑ j, 1 / ‖x (σ i) - x j‖ - Vn Z Q (x (σ i))
  congr 2; /-> ⊢ ∑ j, 1 / ‖(x ∘ ⇑σ) i - (x ∘ ⇑σ) j‖ = ∑ j, 1 / ‖x (σ i) - x j‖ -/ exact Fintype.sum_equiv σ _ _ fun i => rfl
lemma rest_inv (c) (x y : Cf N) (h : ∀ j ≠ i, x j = y j) : Pot Z Q c x - Vi Z Q i x = Pot Z Q c y - Vi Z Q i y := by
  cases N with
  --> i : Fin 0;  x y : Cf 0;  h : ∀ (j : Fin 0), j ≠ i → x j = y j
  | zero => exact i.elim0
  | succ n =>
    --> n : ℕ;  i : Fin (n + 1);  x y : Cf (n + 1);  h : ∀ (j : Fin (n + 1)), j ≠ i → x j = y j
    simp only [Pot, Vi, Fin.sum_univ_succAbove _ i, h _ (Fin.succAbove_ne i _), mul_add, Finset.sum_add_distrib, Finset.sum_sub_distrib, ← Finset.mul_sum, norm_sub_rev (y (i.succAbove _)) (x i), norm_sub_rev (y (i.succAbove _)) (y i), sub_self]; ring
lemma wd_pot (c) (i : Fin N) (k) : WD (ee (i,k)) (Pot Z Q c) (Fo Z Q i k) := by
  have a : WD (ee (i,k)) (Vi Z Q i) (Fo Z Q i k) := WD.sub (WD.sum _ fun j => by
    --> j : Fin N  ⊢ WD (ee (i, k)) (fun x => 1 / ‖x i - x j‖) fun x => (x i - x j).ofLp k / ‖x i - x j‖ ^ 3
    by_cases h : j = i
    --> h : j = i
    · simpa [h] using wd_inv (li1 0) (v := ee (i,k)) (by simp)
    --> h : ¬j = i
    · exact (rc2 h).wd k) (WD.sum _ fun n => ((rc1 i _).wd k).sm _)
  simpa using a.add (wd_inv ((k_pot Z Q c).sub (k_vi Z Q i)).l fun x t => rest_inv Z Q c _ _ fun j n => by simp [ee, n])
end
def Loc (i : Fin N) (Y : Cf N → ℝ) := ∃ (y : Space → ℝ) (c : ℝ), ContDiff ℝ 1 y ∧ HasCompactSupport y ∧ Y = fun x => y (x i) + c
lemma Loc.d (h : Loc i Y) : ContDiff ℝ 1 Y := by obtain ⟨y,c,d,s,rfl⟩ := h; /-> y : Space → ℝ;  c : ℝ;  d : ContDiff ℝ 1 y;  s : HasCompactSupport y  ⊢ ContDiff ℝ 1 fun x => y (x i) + c -/ fun_prop
lemma D_loc {y : Space → ℝ} (d : ContDiff ℝ 1 y) (c : ℝ) (v x : Cf N) : D v (fun x => y (x i) + c) x = fderiv ℝ y (x i) (v i) := by
  have := ((d.differentiable_one (x i)).hasFDerivAt.comp x (hasFDerivAt_apply (𝕜 := ℝ) i x)).add_const c
  --> this : HasFDerivAt (fun x => (y ∘ fun f => f i) x + c) (fderiv ℝ y (x i) ∘SL ContinuousLinearMap.proj i) x
  exact congrArg (· v) this.fderiv
lemma Loc.z (h : Loc i Y) {j} (n : j ≠ i) (k x) : D (ee (j,k)) Y x = 0 := by
  obtain ⟨y,c,d,s,rfl⟩ := h; /-> y : Space → ℝ;  c : ℝ;  d : ContDiff ℝ 1 y;  s : HasCompactSupport y  ⊢ D (ee (j, k)) (fun x => y (x i) + c) x = 0 -/ simp [D_loc d, ee, n.symm]
lemma Loc.bd (h : Loc i Y) : ∃ C ≥ 0, ∀ f, Ts f → H1 (fun x => Y x * f x) ≤ C * H1 f := by
  obtain ⟨M, hM⟩ : ∃ M, ∀ x, Y x^2 + ∑ a, D (ee a) Y x^2 ≤ M := by
    obtain ⟨y,c,d,s,rfl⟩ := h
    --> y : Space → ℝ;  c : ℝ;  d : ContDiff ℝ 1 y;  s : HasCompactSupport y
    --> ⊢ ∃ M, ∀ (x : Cf N), (fun x => y (x i) + c) x ^ 2 + ∑ a, D (ee a) (fun x => y (x i) + c) x ^ 2 ≤ M
    obtain ⟨a, ha⟩ := s.exists_bound_of_continuous d.continuous
    --> a : ℝ;  ha : ∀ (x : Space), ‖y x‖ ≤ a
    obtain ⟨b, hb⟩ := (s.fderiv ℝ).exists_bound_of_continuous (d.continuous_fderiv (by simp))
    --> b : ℝ;  hb : ∀ (x : Space), ‖fderiv ℝ y x‖ ≤ b
    refine ⟨(a+‖c‖)^2 + ∑ e : Ix N, (b * ‖ee e i‖)^2, fun x => add_le_add ?_ (Finset.sum_le_sum fun e _ => ?_)⟩ <;> refine sq_le_sq.2 (le_trans ?_ (le_abs_self _))
    --> x : Cf N  ⊢ |(fun x => y (x i) + c) x| ≤ a + ‖c‖
    · exact norm_add_le_of_le (ha _) le_rfl
    --> x : Cf N;  e : Ix N;  x✝ : e ∈ Finset.univ  ⊢ |D (ee e) (fun x => y (x i) + c) x| ≤ b * ‖ee e i‖
    · rw [D_loc d]; /-> ⊢ |(fderiv ℝ y (x i)) (ee e i)| ≤ b * ‖ee e i‖ -/ exact (fderiv ℝ y (x i)).le_of_opNorm_le (hb _) _
  refine ⟨2*M, mul_nonneg two_pos.le (le_trans (by positivity) (hM 0)), fun f t => (hB (li1 1) (t.ml h.d) (t.ml h.d)).le ((hB (li1 1) t t).sm _) fun x => ?_⟩
  --> f : Cf N → ℝ;  t : Ts f;  x : Cf N
  --> ⊢ 1 / 2 * kt (fun x => Y x * f x) (fun x => Y x * f x) x + 1 * (Y x * f x * (Y x * f x)) ≤ 2 * M * (1 / 2 * kt f f x + 1 * (f x * f x))
  have a : kt (fun x => Y x * f x) (fun x => Y x * f x) x ≤ 2 * Y x^2 * kt f f x + 2 * f x^2 * ∑ a, D (ee a) Y x^2 := by
    simp only [kt, Finset.mul_sum, ← Finset.sum_add_distrib, D_mul h.d t.d]
    --> ⊢ ∑ x_1, (D (ee x_1) Y x * f x + Y x * D (ee x_1) f x) * (D (ee x_1) Y x * f x + Y x * D (ee x_1) f x) ≤ ∑ x_1, (2 * Y x ^ 2 * (D (ee x_1) f x * D (ee x_1) f x) + 2 * f x ^ 2 * D (ee x_1) Y x ^ 2)
    exact Finset.sum_le_sum fun a _ => by linarith [sq_nonneg (D (ee a) Y x * f x - Y x * D (ee a) f x)]
  have b : 0 ≤ kt f f x := Finset.sum_nonneg fun _ _ => mul_self_nonneg _
  have c : 0 ≤ ∑ a, D (ee a) Y x^2 := by positivity
  have e := sq_nonneg (f x)
  --> e : 0 ≤ f x ^ 2
  linarith [mul_le_mul_of_nonneg_left (hM x) b, mul_le_mul_of_nonneg_left (hM x) e, mul_nonneg b c, mul_nonneg e c, sq_nonneg (Y x * f x)]
lemma Loc.base (h : Loc i Y) (l : LI V) (t : Ts f) (k : Ts g) :
    HI (fun x => Y x * (1/2 * kt f g x + V x * (f x * g x)) + 1/2 * g x * ∑ k, D (ee (i,k)) Y x * D (ee (i,k)) f x) (B V f fun x => Y x * g x) := by
  refine (hB l t (k.ml h.d)).cg (fun x => ?_) rfl
  --> x : Cf N  ⊢ 1 / 2 * kt f (fun x => Y x * g x) x + V x * (f x * (Y x * g x)) = …
  have a : kt f (fun x => Y x * g x) x = Y x * kt f g x + g x * kt Y f x := by
    simp only [kt, Finset.mul_sum, ← Finset.sum_add_distrib, D_mul h.d k.d]; /-> ⊢ ∑ x_1, D (ee x_1) f x * (D (ee x_1) Y x * g x + Y x * D (ee x_1) g x) = ∑ x_1, (Y x * (D (ee x_1) f x * D (ee x_1) g x) + g x * (D (ee x_1) Y x * D (ee x_1) f x)) -/ exact Finset.sum_congr rfl fun _ _ => by ring
  rw [a, kt.eq_1 Y, Fintype.sum_prod_type, Fintype.sum_eq_single i fun j n => by simp [h.z n]]; /-> ⊢ 1 / 2 * (Y x * kt f g x + g x * ∑ y, D (ee (i, y)) Y x * D (ee (i, y)) f x) + V x * (f x * (Y x * g x)) = … -/ ring
lemma zI (h : ContDiff ℝ 1 Y) (t : Ts f) (v) : HI (fun x => Y x * D v f x + D v Y x * f x) 0 :=
  ((hI ((t.D v).ml h.continuous).i).add (hI (t.cc.ml (contD h v)).i)).cg (fun _ => rfl) (by rw [ibp h t]; /-> ⊢ (-∫ (x : Cf N), D v Y x * f x) + ∫ (x : Cf N), D v Y x * f x = 0 -/ ring)
lemma Ts.tD (t : Ts f) (s : Sm f) (v) : Ts (W.D v f) := ⟨(s.D v).c1, (t.D v).s⟩
lemma D_comm (s : Sm f) (v w x) : D v (D w f) x = D w (D v f) x := by
  have d : DifferentiableAt ℝ (fderiv ℝ f) x := (s.fderiv_right (m := 1) (by decide)).differentiable_one x
  unfold D; simp [fderiv_clm_apply d (differentiableAt_const _)]
  --> ⊢ ((fderiv ℝ (fderiv ℝ f) x) v) w = ((fderiv ℝ (fderiv ℝ f) x) w) v
  exact s.contDiffAt.isSymmSndFDerivAt (by simp; decide) _ _
lemma D_kt (s : Sm f) (v x) : D v (kt f f) x = 2 * kt f (D v f) x := by
  unfold kt; rw [D_sum _ fun a => (s.D _).c1.mul (s.D _).c1, Finset.mul_sum]
  --> ⊢ ∑ i, D v (fun x => D (ee i) f x * D (ee i) f x) x = ∑ i, 2 * (D (ee i) f x * D (ee i) (D v f) x)
  exact Finset.sum_congr rfl fun a _ => by rw [D_mul (s.D _).c1 (s.D _).c1, D_comm s]; /-> a : Ix N;  x✝ : a ∈ Finset.univ  ⊢ D (ee a) (D v f) x * D (ee a) f x + D (ee a) f x * D (ee a) (D v f) x = 2 * (D (ee a) f x * D (ee a) (D v f) x) -/ ring
structure Sq (up : ℕ) (V : Cf N → ℝ) (f : ℕ → Cf N → ℝ) : Prop where
  g : Gd up V
  s : ∀ n, Sm (f n)
  t : ∀ n, Ts (f n)
  p : ∀ n, Pauli up (f n)
  z : Tendsto (fun n => B V (f n) (f n)) atTop (𝓝 0)
  l : ∀ᶠ n in atTop, 1/4 ≤ L2 (f n)
  b : ∃ c, ∀ n, H1 (f n) ≤ c
  b2 : ∀ a, ∃ c, ∀ n, H1 (D (ee a) (f n)) ≤ c
lemma Gd.sq (G : Gd up V) (ex : ∀ e > 0, ∃ f, Ts f ∧ Pauli up f ∧ L2 f = 1 ∧ B V f f ≤ e) : ∃ f, Sq up V f := by
  obtain ⟨a,b,c,d,h⟩ := G.reg ex
  --> a b c : ℝ;  d : Ix N → Ix N → ℝ
  --> h : ∀ r > 0, r ≤ 1 → ∃ f, Sm f ∧ Ts f ∧ Pauli up f ∧ B V f f ≤ a * r ^ 2 ∧ 1 / 2 ≤ L2 f + b * r ^ 2 ∧ H1 f ≤ c ∧ ∀ (i j : Ix N), L2 (D (ee j) (D (ee i) f)) ≤ d i j
  choose f s t p z l b1 b2 using fun n => h (ep n) (ep_pos n) (by unfold ep; rw [div_le_one (by positivity)]; /-> n : ℕ  ⊢ 1 ≤ ↑n + 1 -/ simp)
  --> f : ℕ → Cf N → ℝ;  s : ∀ (n : ℕ), Sm (f n);  t : ∀ (n : ℕ), Ts (f n);  p : ∀ (n : ℕ), Pauli up (f n)
  --> z : ∀ (n : ℕ), B V (f n) (f n) ≤ a * ep n ^ 2;  l : ∀ (n : ℕ), 1 / 2 ≤ L2 (f n) + b * ep n ^ 2
  --> b1 : ∀ (n : ℕ), H1 (f n) ≤ c;  b2 : ∀ (n : ℕ) (i j : Ix N), L2 (D (ee j) (D (ee i) (f n))) ≤ d i j
  have T (a : ℝ) : Tendsto (fun n => a * ep n^2) atTop (𝓝 0) := by simpa using (ep_t.pow 2).const_mul a
  refine ⟨f, G, s, t, p, squeeze_zero (fun n => G.p _ (t n) (p n)) z (T a), ((T b).eventually_le_const (u := 1/4) (by norm_num)).mono fun n h => by linarith [l n], ⟨c, b1⟩, fun a => ⟨1/2 * ∑ j, d a j + 2*c, fun n => ?_⟩⟩
  --> h : ∀ r > 0, r ≤ 1 → ∃ f, Sm f ∧ Ts f ∧ Pauli up f ∧ B V f f ≤ a✝ * r ^ 2 ∧ …
  --> z : ∀ (n : ℕ), B V (f n) (f n) ≤ a✝ * ep n ^ 2;  a : Ix N;  n : ℕ
  --> ⊢ H1 (D (ee a) (f n)) ≤ 1 / 2 * ∑ j, d a j + 2 * c
  rw [H1_eq ((t n).tD (s n) _)]; gcongr
  --> h : ∀ r > 0, r ≤ 1 → ∃ f, Sm f ∧ Ts f ∧ Pauli up f ∧ B V f f ≤ a✝² * r ^ 2 ∧ …
  --> z : ∀ (n : ℕ), B V (f n) (f n) ≤ a✝² * ep n ^ 2;  a✝ : a ∈ Finset.univ
  --> ⊢ L2 (D (ee a) (D (ee a✝¹) (f n))) ≤ d a✝¹ a
  · apply b2
  --> ⊢ L2 (D (ee a) (f n)) ≤ 2 * c
  · linarith [L2D_le (t n) a, b1 n]
lemma Sq.lim {f g : ℕ → Cf N → ℝ} (S : Sq up V f) (h : Loc i Y) (t : ∀ n, Ts (g n)) (b : ∃ c, ∀ n, H1 (g n) ≤ c) :
    Tendsto (fun n => B V (f n) fun x => Y x * g n x) atTop (𝓝 0) := by
  obtain ⟨c, b⟩ := b; obtain ⟨C, C0, w⟩ := S.g.weak; obtain ⟨E, E0, e⟩ := h.bd
  --> c : ℝ;  b : ∀ (n : ℕ), H1 (g n) ≤ c;  C : ℝ;  C0 : C > 0
  --> w : ∀ (f g : Cf N → ℝ), Ts f → Pauli up f → Ts g → B V f g ^ 2 ≤ C * B V f f * H1 g;  E : ℝ
  --> E0 : E ≥ 0;  e : ∀ (f : Cf N → ℝ), Ts f → (H1 fun x => Y x * f x) ≤ E * H1 f
  have T := ((S.z.const_mul C).mul_const (E*c)).sqrt
  --> T : Tendsto (fun x => √(C * B V (f x) (f x) * (E * c))) atTop (𝓝 √(C * 0 * (E * c)))
  rw [mul_zero, zero_mul, Real.sqrt_zero] at T
  --> T : Tendsto (fun x => √(C * B V (f x) (f x) * (E * c))) atTop (𝓝 0)
  exact squeeze_zero_norm (fun n => Real.abs_le_sqrt ((w _ _ (S.t n) (S.p n) ((t n).ml h.d)).trans (mul_le_mul_of_nonneg_left ((e _ (t n)).trans (mul_le_mul_of_nonneg_left (b n) E0)) (mul_nonneg C0.le (S.g.p _ (S.t n) (S.p n)))))) T
structure Rd (G G' : ℝ → ℝ) (c : ℝ) : Prop where
  d : ∀ s, HasDerivAt G (G' s) s
  k : Continuous G'
  e : ∀ᶠ s in atTop, G s = c
variable {G G' G2 G3 F F' F2 : ℝ → ℝ} {c e : ℝ}
lemma Rd.add (h : Rd G G' c) (k : Rd F F' e) : Rd (fun s => G s + F s) (fun s => G' s + F' s) (c+e) := ⟨fun s => (h.d s).add (k.d s), h.k.add k.k, by filter_upwards [h.e, k.e] with s a b; /-> s : ℝ;  a : G s = c;  b : F s = e  ⊢ G s + F s = c + e -/ rw [a,b]⟩
lemma Rd.c1 (h : Rd G G' c) : ContDiff ℝ 1 G := contDiff_one_iff_deriv.2 ⟨fun s => (h.d s).differentiableAt, by rw [show deriv G = G' from funext fun s => (h.d s).deriv]; /-> ⊢ Continuous G' -/ exact h.k⟩
lemma Rd.mix (h : Rd G G' 0) (k : Rd G' G2 0) (a b : ℝ) (e : b = a+2) : Rd (fun s => a * G s + 2 * s * G' s) (fun s => b * G' s + 2 * s * G2 s) 0 :=
  ⟨fun s => (((h.d s).const_mul a).add (((hasDerivAt_id' s).const_mul 2).mul (k.d s))).congr_deriv (by rw [e]; ring), by have := h.k; have := k.k; fun_prop, by filter_upwards [h.e, k.e] with s a b; /-> e : b✝ = a✝ + 2;  s : ℝ;  a : G s = 0;  b : G' s = 0  ⊢ a✝ * G s + 2 * s * G' s = 0 -/ simp [a,b]⟩
lemma loc_of (i : Fin N) (p : Space) (y : Space → ℝ) (c) (d : ContDiff ℝ 1 y) (h : ∀ᶠ s in atTop, ∀ z, ‖z‖^2 = s → y z = c) : Loc i fun x => y (x i - p) := by
  refine ⟨fun z => y (z - p) - c, c, by fun_prop, ?_, by simp⟩
  --> ⊢ HasCompactSupport fun z => y (z - p) - c
  obtain ⟨M, h⟩ := eventually_atTop.1 h
  --> M : ℝ;  h : ∀ (b : ℝ), M ≤ b → ∀ (z : Space), ‖z‖ ^ 2 = b → y z = c
  refine HasCompactSupport.intro (isCompact_closedBall p (√M)) fun z m => sub_eq_zero.2 (h _ ?_ _ rfl)
  --> z : Space;  m : z ∉ Metric.closedBall p √M  ⊢ M ≤ ‖z - p‖ ^ 2
  simp [dist_eq_norm] at m; /-> m : √M < ‖z - p‖ -/ exact (Real.lt_sq_of_sqrt_lt m).le
lemma Rd.loc (h : Rd G G' c) (i : Fin N) (p) : Loc i fun x => G (‖x i - p‖^2) := loc_of i p (fun z => G (‖z‖^2)) c (h.c1.comp (contDiff_norm_sq ℝ)) (h.e.mono fun s a z b => by simp [a,b])
lemma Rd.lok (h : Rd G G' 0) (i : Fin N) (p k) : Loc i fun x => G (‖x i - p‖^2) * (x i - p) k :=
  loc_of i p (fun z => G (‖z‖^2) * z k) 0 ((h.c1.comp (contDiff_norm_sq ℝ)).mul (contDiff_euclidean.1 contDiff_id k)) (h.e.mono fun s a z b => by simp [a,b])
lemma Rd.D0 (h : Rd G G' c) (i : Fin N) (p k x) : D (ee (i,k)) (fun x => G (‖x i - p‖^2)) x = G' (‖x i - p‖^2) * (2 * (x i - p) k) := (rc1 i p).Dr (h.loc i p).d (h.d _) k
lemma Rd.D1 (h : Rd G G' c) (i : Fin N) (p k l x) : D (ee (i,l)) (fun x => G (‖x i - p‖^2) * (x i - p) k) x = G' (‖x i - p‖^2) * (2 * (x i - p) l) * (x i - p) k + G (‖x i - p‖^2) * if k = l then 1 else 0 := by
  rw [D_mul (h.loc i p).d ((rc1 i p).ck k), h.D0, (rc1 i p).Dk]
lemma ion2 {Z : ℕ → ℝ} {Q} (hZ : ∀ n, 0 ≤ Z n) (G : Gd up (Pot (N := N) Z Q c)) (h : Loc i Y) (t : Ts f) (p : Pauli up f) :
    ∃ a ≥ 0, HI (fun x => Y x^2 * (1/2 * kt f f x - 1/2 * ki i f x + (Pot Z Q c x - Vi Z Q i x) * f x^2)) a := by
  obtain ⟨a, a0, I⟩ := G.ion (i := i) ((k_pot Z Q c).sub (k_vi Z Q i)).l (rest_inv Z Q c) (fun x => by
    --> x : Cf N  ⊢ Pot Z Q c x ≤ Pot Z Q c x - Vi Z Q i x + ∑ j, 1 / ‖x i - x j‖
    have : 0 ≤ Vn Z Q (x i) := Finset.sum_nonneg fun n _ => mul_nonneg (hZ n) (by positivity)
    unfold Vi; linarith) (t.ml h.d) (fun σ m e x => by
    --> σ : Pm N;  m : σ ∈ Gp N up;  e : σ i = i;  x : Fin N → Space
    --> ⊢ Y (x ∘ ⇑σ) * f (x ∘ ⇑σ) = sg σ * (Y x * f x)
    obtain ⟨y,c,d,s,rfl⟩ := h
    --> G : Gd up (Pot Z Q c✝);  y : Space → ℝ;  d : ContDiff ℝ 1 y;  s : HasCompactSupport y
    --> ⊢ (fun x => y (x i) + c) (x ∘ ⇑σ) * f (x ∘ ⇑σ) = sg σ * ((fun x => y (x i) + c) x * f x)
    simp only [pauli_sg p σ m, comp_apply, e]; /-> ⊢ (y (x i) + c) * (sg σ * f x) = sg σ * ((y (x i) + c) * f x) -/ ring)
  --> a : ℝ;  a0 : a ≥ 0
  --> I : HI (fun x => 1 / 2 * kt (fun x => Y x * f x) (fun x => Y x * f x) x + (Pot Z Q c x - Vi Z Q i x) * (Y x * f x * (Y x * f x)) - 1 / 2 * ki i (fun x => Y x * f x) x) a
  refine ⟨a, a0, I.cg (fun x => ?_) rfl⟩
  --> x : Cf N
  --> ⊢ 1 / 2 * kt (fun x => Y x * f x) (fun x => Y x * f x) x + (Pot Z Q c x - Vi Z Q i x) * (Y x * f x * (Y x * f x)) - 1 / 2 * ki i (fun x => Y x * f x) x = …
  have : kt (fun x => Y x * f x) (fun x => Y x * f x) x - Y x^2 * kt f f x = ki i (fun x => Y x * f x) x - Y x^2 * ki i f x := by
    simp only [kt, ki, Finset.mul_sum, ← Finset.sum_sub_distrib]
    --> ⊢ ∑ x_1, (D (ee x_1) (fun x => Y x * f x) x * D (ee x_1) (fun x => Y x * f x) x - Y x ^ 2 * (D (ee x_1) f x * D (ee x_1) f x)) = ∑ x_1, (D (ee (i, x_1)) (fun x => Y x * f x) x ^ 2 - Y x ^ 2 * D (ee (i, x_1)) f x ^ 2)
    rw [Fintype.sum_prod_type, Fintype.sum_eq_single i fun j n => Finset.sum_eq_zero fun k _ => by rw [D_mul h.d t.d, h.z n]; /-> j : Fin N;  n : j ≠ i;  k : Fin 3;  x✝ : k ∈ Finset.univ  ⊢ (0 * f x + Y x * D (ee (j, k)) f x) * (0 * f x + Y x * D (ee (j, k)) f x) - Y x ^ 2 * (D (ee (j, k)) f x * D (ee (j, k)) f x) = 0 -/ ring]
    --> ⊢ ∑ x_1, (… * D (ee (i, x_1)) (fun x => Y x * f x) x - Y x ^ 2 * (D (ee (i, x_1)) f x * D (ee (i, x_1)) f x)) = ∑ x_1, (D (ee (i, x_1)) (fun x => Y x * f x) x ^ 2 - Y x ^ 2 * D (ee (i, x_1)) f x ^ 2)
    simp only [pow_two]
  linarith
def vir (Z Q) (p : Space) (G G' G2 G3 F F' F2 : ℝ → ℝ) (i : Fin N) (f : Cf N → ℝ) (x : Cf N) :=
  let s := ‖x i - p‖^2
  (G s + F s/2) * ki i f x + 2 * G' s * (∑ k, (x i - p) k * D (ee (i,k)) f x)^2 +
    (-(30 * G' s + 40*s*G2 s + 8*s^2*G3 s + 6 * F' s + 4*s*F2 s)/4 + (F s * Vi Z Q i x + G s * ∑ k, (x i - p) k * Fo Z Q i k x)) * f x^2
lemma Sq.vir {Z Q} {f : ℕ → Cf N → ℝ} (S : Sq up (Pot Z Q c) f) (hZ : ∀ n, 0 ≤ Z n) (p) (g0 : Rd G G' 0) (g1 : Rd G' G2 0) (g2 : Rd G2 G3 0) (f0 : Rd F F' e) (f1 : Rd F' F2 0) (pos : ∀ z : Space, 0 < F (‖z‖^2)) (i) :
    ∃ a b : ℕ → ℝ, Tendsto b atTop (𝓝 0) ∧ ∀ n, a n ≤ b n ∧ HI (vir Z Q p G G' G2 G3 F F' F2 i (f n)) (a n) := by
  have w0 := (g0.mix g1 3 5 (by norm_num)).add f0
  --> w0 : Rd (fun s => 3 * G s + 2 * s * G' s + F s) (fun s => 5 * G' s + 2 * s * G2 s + F' s) (0 + e)
  have w1 := (g1.mix g2 5 7 (by norm_num)).add f1
  --> w1 : Rd (fun s => 5 * G' s + 2 * s * G2 s + F' s) (fun s => 7 * G2 s + 2 * s * G3 s + F2 s) (0 + 0)
  rw [add_zero] at w1
  --> w1 : Rd (fun s => 5 * G' s + 2 * s * G2 s + F' s) (fun s => 7 * G2 s + 2 * s * G3 s + F2 s) 0
  have sq := loc_of i p (fun z => √(F (‖z‖^2))) (√e) ((f0.c1.comp (contDiff_norm_sq ℝ)).sqrt fun z => (pos z).ne') (f0.e.mono fun s a z b => by simp [a,b])
  --> sq : Loc i fun x => √(F (‖x i - p‖ ^ 2))
  choose a a0 A using fun n => ion2 hZ S.g sq (S.t n) (S.p n)
  --> a : ℕ → ℝ;  a0 : ∀ (n : ℕ), a n ≥ 0
  --> A : ∀ (n : ℕ), HI (fun x => √(F (‖x i - p‖ ^ 2)) ^ 2 * (1 / 2 * kt (f n) (f n) x - 1 / 2 * ki i (f n) x + (Pot Z Q c x - Vi Z Q i x) * f n x ^ 2)) (a n)
  have T := (tendsto_finset_sum Finset.univ fun k _ => (S.lim (g0.lok i p k) (fun n => (S.t n).tD (S.s n) _) (S.b2 (i,k))).const_mul 2).add (S.lim (w0.loc i p) S.t S.b)
  --> T : Tendsto (fun x => (∑ c_1, 2 * B (Pot Z Q c) (f x) fun x_1 => G (‖x_1 i - p‖ ^ 2) * (x_1 i - p).ofLp c_1 * D (ee (i, c_1)) (f x) x_1) + B (Pot Z Q c) (f x) fun x_1 => (3 * G (‖x_1 i - p‖ ^ 2) + 2 * ‖x_1 i - p‖ ^ 2 * G' (‖x_1 i - p‖ ^ 2) + F (‖x_1 i - p‖ ^ 2)) * f x x_1) atTop (𝓝 (∑ c, 2 * 0 + 0))
  rw [mul_zero, Finset.sum_const_zero, add_zero] at T
  --> T : Tendsto … atTop (𝓝 0)
  suffices h : ∀ b : ℕ → ℝ, Tendsto b atTop (𝓝 0) → (∀ n, HI (W.vir Z Q p G G' G2 G3 F F' F2 i (f n)) (b n - a n)) → ∃ a b : ℕ → ℝ, Tendsto b atTop (𝓝 0) ∧ ∀ n, a n ≤ b n ∧ HI (W.vir Z Q p G G' G2 G3 F F' F2 i (f n)) (a n) by
    --> h : ∀ (b : ℕ → ℝ), Tendsto b atTop (𝓝 0) → (∀ (n : ℕ), HI (W.vir Z Q p G G' G2 G3 F F' F2 i (f n)) (b n - a n)) → ∃ a b, Tendsto b atTop (𝓝 0) ∧ ∀ (n : ℕ), a n ≤ b n ∧ HI (W.vir Z Q p G G' G2 G3 F F' F2 i (f n)) (a n)
    refine h _ T fun n => ?_
    --> n : ℕ
    --> ⊢ HI … (((∑ c_1, 2 * B (Pot Z Q c) (f n) fun x => G (‖x i - p‖ ^ 2) * (x i - p).ofLp c_1 * D (ee (i, c_1)) (f n) x) + B (Pot Z Q c) (f n) fun x => (3 * G (‖x i - p‖ ^ 2) + 2 * ‖x i - p‖ ^ 2 * G' (‖x i - p‖ ^ 2) + F (‖x i - p‖ ^ 2)) * f n x) - a n)
    have t := S.t n; have s := S.s n
    --> t : Ts (f n);  s : Sm (f n)
    have tk : Ts (kt (f n) (f n)) := Ts.sum _ fun a => (t.tD s _).ml (s.D _).c1
    have I k := (((((g0.lok i p k).base S.g.k.l t (t.tD s (ee (i,k)))).sm 2).sub ((zI (g0.lok i p k).d tk (ee (i,k))).sm (1/2))).sub ((wd_pot Z Q c i k).h _ (t.sq.ml (g0.lok i p k).d))).sub ((zI (w1.lok i p k).d t.sq (ee (i,k))).sm (1/2))
    refine (((HI.sum Finset.univ I).add ((w0.loc i p).base S.g.k.l t t)).sub (A n)).cg (fun x => ?_) (by simp only [mul_zero, sub_zero])
    --> x : Cf N  ⊢ (long)
    simp only [D_mul (g0.lok i p _).d t.sq.d, D_sq t.d, D_kt s, g0.D1, w0.D0, w1.D1, Real.sq_sqrt (pos _).le, W.vir, ki, Fin.sum_univ_three, Fin.reduceEq, if_true, if_false]
    simp only [n3]
    ring
  exact fun b T h => ⟨_, b, T, fun n => ⟨sub_le_self _ (a0 n), h n⟩⟩
end
section

section
open Real Set
structure Wt (X : Type) [TopologicalSpace X] [MeasureSpace X] where
  K : Set X
  w : X → ℝ
  k : IsCompact K
  c : Continuous w
  nn : ∀ q ∈ K, 0 ≤ w q
  one : ∫ q in K, w q = 1
section
variable {X : Type} [NormedAddCommGroup X] [ProperSpace X] [MeasureSpace X] [BorelSpace X] [IsLocallyFiniteMeasure (volume : Measure X)] (S : Wt X) {f g : X → ℝ}
def Wt.a (f : X → ℝ) := ∫ q in S.K, S.w q * f q
lemma Wt.i (h : Continuous f) : IntegrableOn (fun q => S.w q * f q) S.K := (S.c.mul h).continuousOn.integrableOn_compact S.k
lemma Wt.add (h : Continuous f) (k : Continuous g) : S.a (fun q => f q + g q) = S.a f + S.a g := by simp only [Wt.a, mul_add]; /-> ⊢ ∫ (q : X) in S.K, S.w q * f q + S.w q * g q = (∫ (q : X) in S.K, S.w q * f q) + ∫ (q : X) in S.K, S.w q * g q -/ exact integral_add (S.i h) (S.i k)
lemma Wt.sm (c : ℝ) : S.a (fun q => c * f q) = c * S.a f := by simp only [Wt.a, mul_left_comm _ c, integral_const_mul]
lemma Wt.const (c : ℝ) : S.a (fun q => c) = c := by simp [Wt.a, integral_mul_const, S.one]
lemma Wt.mono (h : Continuous f) (k : Continuous g) (l : ∀ q, f q ≤ g q) : S.a f ≤ S.a g :=
  setIntegral_mono_on (S.i h) (S.i k) S.k.measurableSet fun q m => mul_le_mul_of_nonneg_left (l q) (S.nn q m)
lemma Wt.var (h : Continuous f) (k : Continuous g) (a b : ℝ) : (a * S.a f + b * S.a g)^2 ≤ a^2 * S.a (fun q => f q^2) + 2*a*b * S.a (fun q => f q * g q) + b^2 * S.a (fun q => g q^2) := by
  obtain ⟨m, e⟩ : ∃ m, m = a * S.a f + b * S.a g := ⟨_, rfl⟩
  have := S.mono (f := fun q => 2*m*a * f q + 2*m*b * g q) (g := fun q => a^2 * f q^2 + 2*a*b * (f q * g q) + b^2 * g q^2 + m^2) (by fun_prop) (by fun_prop) fun q => by linarith [sq_nonneg (a * f q + b * g q - m)]
  --> this : (S.a fun q => 2 * m * a * f q + 2 * m * b * g q) ≤ S.a fun q => a ^ 2 * f q ^ 2 + 2 * a * b * (f q * g q) + b ^ 2 * g q ^ 2 + m ^ 2
  simp (disch := fun_prop) only [S.add, S.sm, S.const] at this
  --> this : 2 * m * a * S.a f + 2 * m * b * S.a g ≤ (((a ^ 2 * S.a fun q => f q ^ 2) + 2 * a * b * S.a fun q => f q * g q) + b ^ 2 * S.a fun q => g q ^ 2) + m ^ 2
  subst e; /-> this : 2 * (a * S.a f + b * S.a g) * a * S.a f + 2 * (a * S.a f + b * S.a g) * b * S.a g ≤ … + (a * S.a f + b * S.a g) ^ 2 -/ linarith
@[fun_prop] lemma Wt.cont {F : ℝ → X → ℝ} (h : Continuous fun p : ℝ × X => F p.1 p.2) : Continuous fun r => S.a (F r) :=
  continuous_parametric_integral_of_continuous (f := fun r q => S.w q * F r q) ((S.c.comp continuous_snd).mul h) S.k
lemma Wt.der {F G : ℝ → X → ℝ} (h : Continuous ↿F) (k : Continuous ↿G) (d : ∀ r q, HasDerivAt (F · q) (G r q) r) (r) : HasDerivAt (fun r => S.a (F r)) (S.a (G r)) r := by
  obtain ⟨C, hC⟩ := ((isCompact_closedBall r 1).prod S.k).exists_bound_of_continuousOn ((S.c.comp continuous_snd).mul k).continuousOn
  --> C : ℝ;  hC : ∀ x ∈ Metric.closedBall r 1 ×ˢ S.K, ‖(S.w ∘ Prod.snd * ↿G) x‖ ≤ C
  exact (hasDerivAt_integral_of_dominated_loc_of_deriv_le (F := fun r q => S.w q * F r q) (F' := fun r q => S.w q * G r q) (bound := fun _ => C) (Metric.closedBall_mem_nhds r one_pos)
    (Eventually.of_forall fun r => (S.i (by fun_prop)).1) (S.i (by fun_prop)) (S.i (by fun_prop)).1 ((ae_restrict_mem S.k.measurableSet).mono fun q m r m' => hC (r,q) ⟨m',m⟩)
    (continuousOn_const.integrableOn_compact S.k) (ae_of_all _ fun q r _ => (d r q).const_mul _)).2
lemma Wt.der2 {F G : ℝ → X → ℝ} (h : Continuous ↿F) (k : Continuous ↿G) (d : ∀ r q, HasDerivAt (F · q) (G r q) r) (r) :
    HasDerivAt (fun r => S.a (fun q => F r q^2) - S.a (F r)^2) (2 * (S.a (fun q => F r q * G r q) - S.a (F r) * S.a (G r))) r :=
  ((S.der (F := fun r q => F r q^2) (G := fun r q => 2 * (F r q * G r q)) (by fun_prop) (by fun_prop) (fun r q => ((d r q).fun_pow 2).congr_deriv (by simp; ring)) r).sub ((S.der h k d r).fun_pow 2)).congr_deriv (by rw [S.sm]; simp; /-> ⊢ (2 * S.a fun q => F r q * G r q) - 2 * S.a (F r) * S.a (G r) = 2 * ((S.a fun q => F r q * G r q) - S.a (F r) * S.a (G r)) -/ ring)
end
lemma icc {a b : ℝ} (h : a ≤ b) (f : ℝ → ℝ) : ∫ x in Icc a b, f x = ∫ x in a..b, f x := by rw [integral_Icc_eq_integral_Ioc, intervalIntegral.integral_of_le h]
lemma pp : -π < π := by linarith [pi_pos]
def Ci : Wt ℝ := ⟨Icc (-π) π, fun _ => (π - -π)⁻¹, isCompact_Icc, continuous_const, fun _ _ => inv_nonneg.2 (sub_pos.2 pp).le, by rw [icc pp.le, intervalIntegral.integral_const]; /-> ⊢ (π - -π) • (π - -π)⁻¹ = 1 -/ exact mul_inv_cancel₀ (sub_pos.2 pp).ne'⟩
lemma Ci_a (f) : Ci.a f = (π - -π)⁻¹ * ∫ x in -π..π, f x := by simp only [Wt.a, Ci]; /-> ⊢ ∫ (q : ℝ) in Icc (-π) π, (π - -π)⁻¹ * f q = (π - -π)⁻¹ * ∫ (x : ℝ) in -π..π, f x -/ rw [integral_const_mul, icc pp.le]
lemma sp0 {f : ℝ × ℝ → ℝ} (c : Continuous f) : ∫ q in Icc 0 π ×ˢ Icc (-π) π, sin q.1/(4*π) * f q = (∫ t in 0..π, sin t * Ci.a fun p => f (t,p))/2 := by
  rw [Measure.volume_eq_prod, setIntegral_prod _ (ContinuousOn.integrableOn_compact (isCompact_Icc.prod isCompact_Icc) (by fun_prop)), icc pi_pos.le, ← intervalIntegral.integral_div]
  --> ⊢ ∫ (x : ℝ) in 0..π, ∫ (y : ℝ) in Icc (-π) π, sin (x, y).1 / (4 * π) * f (x, y) = ∫ (x : ℝ) in 0..π, (sin x * Ci.a fun p => f (x, p)) / 2
  congr 1; ext t; dsimp only; rw [integral_const_mul, icc pp.le, Ci_a]; /-> t : ℝ  ⊢ sin t / (4 * π) * ∫ (x : ℝ) in -π..π, f (t, x) = sin t * ((π - -π)⁻¹ * ∫ (x : ℝ) in -π..π, f (t, x)) / 2 -/ ring
def Sp : Wt (ℝ × ℝ) := ⟨Icc 0 π ×ˢ Icc (-π) π, fun q => sin q.1/(4*π), isCompact_Icc.prod isCompact_Icc, by fun_prop, fun q m => div_nonneg (sin_nonneg_of_mem_Icc m.1) (by positivity), by simpa [Wt.const] using sp0 (continuous_const (y := 1))⟩
lemma Sp_a {f : ℝ × ℝ → ℝ} (c : Continuous f) : Sp.a f = (∫ t in 0..π, sin t * Ci.a fun p => f (t,p))/2 := sp0 c
lemma wirt {f g : ℝ → ℝ} (d : ∀ x, HasDerivAt f (g x) x) (c : Continuous g) (e : f π = f (-π)) : Ci.a (fun x => f x^2) ≤ Ci.a (fun x => g x^2) + Ci.a f^2 := by
  have P {f : ℝ → ℝ} (c : Continuous f) : HasSum (fun i => ‖fourierCoeffOn pp (fun x => (f x : ℂ)) i‖^2) (Ci.a fun x => f x^2) := by
    simpa [Ci_a] using hasSum_sq_fourierCoeffOn (f := fun x => (f x : ℂ)) pp ((memLp_two_iff_integrable_sq_norm (Continuous.aestronglyMeasurable (by fun_prop))).2 (Continuous.integrableOn_Ioc (by fun_prop)))
  refine hasSum_le (fun n => ?_) (P (continuous_iff_continuousAt.2 fun x => (d x).continuousAt)) ((P c).add (hasSum_ite_eq 0 (Ci.a f^2)))
  --> n : ℤ
  --> ⊢ ‖fourierCoeffOn pp (fun x => ↑(f x)) n‖ ^ 2 ≤ ‖fourierCoeffOn pp (fun x => ↑(g x)) n‖ ^ 2 + if n = 0 then Ci.a f ^ 2 else 0
  split_ifs with z
  --> z : n = 0
  --> ⊢ ‖fourierCoeffOn pp (fun x => ↑(f x)) n‖ ^ 2 ≤ ‖fourierCoeffOn pp (fun x => ↑(g x)) n‖ ^ 2 + Ci.a f ^ 2
  · have : fourierCoeffOn pp (fun x => (f x : ℂ)) n = (Ci.a f : ℝ) := by simp [z, fourierCoeffOn_eq_integral, Ci_a, intervalIntegral.integral_ofReal]
    simp [this]
  --> z : ¬n = 0
  --> ⊢ ‖fourierCoeffOn pp (fun x => ↑(f x)) n‖ ^ 2 ≤ ‖fourierCoeffOn pp (fun x => ↑(g x)) n‖ ^ 2 + 0
  · rw [add_zero, fourierCoeffOn_of_hasDerivAt pp z (fun x _ => (d x).ofReal_comp) (Continuous.intervalIntegrable (by fun_prop) _ _), e]
    --> ⊢ ‖1 / (-2 * ↑π * Complex.I * ↑n) * ((fourier (-n)) ↑(-π) * (↑(f (-π)) - ↑(f (-π))) - (↑π - ↑(-π)) * …)‖ ^ 2 ≤ ‖fourierCoeffOn pp (fun x => ↑(g x)) n‖ ^ 2
    gcongr
    --> ⊢ ‖1 / (-2 * ↑π * Complex.I * ↑n) * ((fourier (-n)) ↑(-π) * (↑(f (-π)) - ↑(f (-π))) - (↑π - ↑(-π)) * fourierCoeffOn pp (fun x => ↑(g x)) n)‖ ≤ ‖fourierCoeffOn pp (fun x => ↑(g x)) n‖
    have : 1 ≤ |(n:ℝ)| := by exact_mod_cast Int.one_le_abs z
    generalize fourierCoeffOn pp (fun x => (g x : ℂ)) n = w
    --> w : ℂ
    --> ⊢ ‖1 / (-2 * ↑π * Complex.I * ↑n) * ((fourier (-n)) ↑(-π) * (↑(f (-π)) - ↑(f (-π))) - (↑π - ↑(-π)) * w)‖ ≤ ‖w‖
    simp [← two_mul, abs_of_pos pi_pos]; field_simp; /-> ⊢ ‖w‖ ≤ |↑n| * ‖w‖ -/ nlinarith [norm_nonneg w]
lemma leg {m a : ℝ → ℝ} (d : ∀ x, HasDerivAt m (a x) x) (c : Continuous a) (e : ∫ t in 0..π, sin t * m t = 0) : 0 ≤ ∫ t in 0..π, sin t * (a t^2 - 2 * m t^2) := …  -- left out, as it's proved elsewhere
lemma poin0 {f a b : ℝ → ℝ → ℝ} (cf : Continuous ↿f) (ca : Continuous ↿a) (cb : Continuous ↿b) (da : ∀ t p, HasDerivAt (f · p) (a t p) t) (db : ∀ t p, HasDerivAt (f t) (sin t * b t p) p)
    (e : ∀ t, f t π = f t (-π)) (z : Sp.a (fun q => f q.1 q.2) = 0) : 0 ≤ Sp.a fun q => a q.1 q.2^2 + b q.1 q.2^2 + -2 * f q.1 q.2^2 := by
  rw [Sp_a (by fun_prop)] at z ⊢
  --> z : (∫ (t : ℝ) in 0..π, sin t * Ci.a fun p => f (t, p).1 (t, p).2) / 2 = 0
  --> ⊢ 0 ≤ (∫ (t : ℝ) in 0..π, sin t * Ci.a fun p => a (t, p).1 (t, p).2 ^ 2 + b (t, p).1 (t, p).2 ^ 2 + -2 * f (t, p).1 (t, p).2 ^ 2) / 2
  have L := leg (Ci.der cf ca da) (by fun_prop) (by simpa using z)
  --> L : 0 ≤ ∫ (t : ℝ) in 0..π, sin t * (Ci.a (a t) ^ 2 - 2 * Ci.a (f t) ^ 2)
  have w t := wirt (db t) (by fun_prop) (e t)
  --> w : ∀ (t : ℝ), (Ci.a fun x => f t x ^ 2) ≤ (Ci.a fun x => (sin t * b t x) ^ 2) + Ci.a (f t) ^ 2
  simp only [mul_pow, Ci.sm] at w
  --> w : ∀ (t : ℝ), (Ci.a fun x => f t x ^ 2) ≤ (sin t ^ 2 * Ci.a fun q => b t q ^ 2) + Ci.a (f t) ^ 2
  have := intervalIntegral.sub_le_integral_of_hasDeriv_right_of_le (g := fun t => cos t * (Ci.a (fun q => f t q^2) - Ci.a (f t)^2))
    (φ := fun t => sin t * Ci.a (fun p => a t p^2 + b t p^2 + -2 * f t p^2) - sin t * (Ci.a (a t)^2 - 2 * Ci.a (f t)^2)) pi_pos.le (Continuous.continuousOn (by fun_prop))
    (fun t _ => ((hasDerivAt_cos t).fun_mul (Ci.der2 cf ca da t)).hasDerivWithinAt) (Continuous.integrableOn_Icc (by fun_prop)) fun t h => by
      --> t : ℝ;  h : t ∈ Ioo 0 π
      --> ⊢ -sin t * ((Ci.a fun q => f t q ^ 2) - Ci.a (f t) ^ 2) + cos t * (2 * ((Ci.a fun q => f t q * a t q) - Ci.a (f t) * Ci.a (a t))) ≤ (sin t * Ci.a fun p => a t p ^ 2 + b t p ^ 2 + -2 * f t p ^ 2) - sin t * (Ci.a (a t) ^ 2 - 2 * Ci.a (f t) ^ 2)
      have v := Ci.var (f := f t) (g := a t) (by fun_prop) (by fun_prop) (cos t) (-sin t)
      --> v : (cos t * Ci.a (f t) + -sin t * Ci.a (a t)) ^ 2 ≤ ((cos t ^ 2 * Ci.a fun q => f t q ^ 2) + 2 * cos t * -sin t * Ci.a fun q => f t q * a t q) + (-sin t) ^ 2 * Ci.a fun q => a t q ^ 2
      rw [Ci.add (by fun_prop) (by fun_prop), Ci.add (by fun_prop) (by fun_prop), Ci.sm]
      --> ⊢ … ≤ sin t * (((Ci.a fun p => a t p ^ 2) + Ci.a fun p => b t p ^ 2) + -2 * Ci.a fun p => f t p ^ 2) - …
      refine le_of_mul_le_mul_left ?_ (sin_pos_of_mem_Ioo h)
      --> ⊢ sin t * (… + …) ≤ sin t * (… - …)
      simp only [add_sq, mul_pow, cos_sq'] at v
      --> v : (1 - sin t ^ 2) * Ci.a (f t) ^ 2 + 2 * (cos t * Ci.a (f t)) * (-sin t * Ci.a (a t)) + (-sin t) ^ 2 * Ci.a (a t) ^ 2 ≤ (((1 - sin t ^ 2) * Ci.a fun q => f t q ^ 2) + …) + …
      linarith [w t]
  --> this : cos π * ((Ci.a fun q => f π q ^ 2) - Ci.a (f π) ^ 2) - cos 0 * ((Ci.a fun q => f 0 q ^ 2) - Ci.a (f 0) ^ 2) ≤ ∫ (y : ℝ) in 0..π, (sin y * Ci.a fun p => a y p ^ 2 + b y p ^ 2 + -2 * f y p ^ 2) - sin y * (Ci.a (a y) ^ 2 - 2 * Ci.a (f y) ^ 2)
  rw [intervalIntegral.integral_sub (Continuous.intervalIntegrable (by fun_prop) _ _) (Continuous.intervalIntegrable (by fun_prop) _ _), cos_pi, cos_zero] at this
  --> this : -1 * … - 1 * … ≤ (∫ (x : ℝ) in 0..π, sin x * Ci.a fun p => a x p ^ 2 + b x p ^ 2 + -2 * f x p ^ 2) - ∫ (x : ℝ) in 0..π, sin x * (Ci.a (a x) ^ 2 - 2 * Ci.a (f x) ^ 2)
  have w0 := w 0; have w1 := w π
  --> w0 : (Ci.a fun x => f 0 x ^ 2) ≤ (sin 0 ^ 2 * Ci.a fun q => b 0 q ^ 2) + Ci.a (f 0) ^ 2
  --> w1 : (Ci.a fun x => f π x ^ 2) ≤ (sin π ^ 2 * Ci.a fun q => b π q ^ 2) + Ci.a (f π) ^ 2
  rw [sin_zero] at w0; rw [sin_pi] at w1
  --> w0 : (Ci.a fun x => f 0 x ^ 2) ≤ (0 ^ 2 * Ci.a fun q => b 0 q ^ 2) + Ci.a (f 0) ^ 2
  --> w1 : (Ci.a fun x => f π x ^ 2) ≤ (0 ^ 2 * Ci.a fun q => b π q ^ 2) + Ci.a (f π) ^ 2
  linarith
def e3 (k : Fin 3) : Space := EuclideanSpace.single k 1
def v3 (a b c : ℝ) : Space := a • e3 0 + b • e3 1 + c • e3 2
lemma v3_eq (a b c) : v3 a b c = !₂[a,b,c] := by ext k; fin_cases k <;> simp [v3, e3]
def om (q : ℝ × ℝ) : Space := v3 (cos q.1) (sin q.1 * cos q.2) (sin q.1 * sin q.2)
@[fun_prop] lemma om_c : Continuous om := by unfold om v3; fun_prop
lemma om_n (q) : ‖om q‖ = 1 := by simp [om, v3_eq, EuclideanSpace.norm_eq, Fin.sum_univ_three, mul_pow, cos_sq']; ring
lemma poin {f : Space → ℝ} (c : ContDiff ℝ 1 f) (p : Space) (r : ℝ) :
    2 * (Sp.a (fun q => f (p + r • om q)^2) - Sp.a (fun q => f (p + r • om q))^2) ≤ r^2 * (Sp.a (fun q => ∑ k, fderiv ℝ f (p + r • om q) (e3 k)^2) - Sp.a fun q => fderiv ℝ f (p + r • om q) (om q)^2) := by
  have c0 := c.continuous; have c1 := c.continuous_fderiv (by simp)
  --> c0 : Continuous f;  c1 : Continuous (fderiv ℝ f)
  have d x := (c.differentiable_one x).hasFDerivAt
  --> d : ∀ (x : Space), HasFDerivAt f (fderiv ℝ f x) x
  generalize fderiv ℝ f = L at *
  --> L : Space → Space →L[ℝ] ℝ;  c1 : Continuous L;  d : ∀ (x : Space), HasFDerivAt f (L x) x
  --> ⊢ … ≤ r ^ 2 * ((Sp.a fun q => ∑ k, (L (p + r • om q)) (e3 k) ^ 2) - Sp.a fun q => (L (p + r • om q)) (om q) ^ 2)
  generalize hm : Sp.a (fun q => f (p + r • om q)) = m
  --> m : ℝ;  hm : (Sp.a fun q => f (p + r • om q)) = m  ⊢ 2 * (… - m ^ 2) ≤ …
  have D {a b c : ℝ → ℝ} {a' b' c' t} (ha : HasDerivAt a a' t) (hb : HasDerivAt b b' t) (hc : HasDerivAt c c' t) :
      HasDerivAt (fun t => f (p + r • v3 (a t) (b t) (c t)) + -m) (r * L (p + r • v3 (a t) (b t) (c t)) (v3 a' b' c')) t :=
    (((d _).comp_hasDerivAt t (((((ha.smul_const (e3 0)).add (hb.smul_const (e3 1))).add (hc.smul_const (e3 2))).const_smul r).const_add p)).add_const (-m)).congr_deriv (by rw [map_smul]; /-> a b c : ℝ → ℝ;  a' b' c' t : ℝ;  ha : HasDerivAt a a' t;  hb : HasDerivAt b b' t;  hc : HasDerivAt c c' t  ⊢ r • (L (p + (r • (((fun y => a y • e3 0) + fun y => b y • e3 1) + fun y => c y • e3 2)) t)) (a' • e3 0 + b' • e3 1 + c' • e3 2) = r * (L (p + r • v3 (a t) (b t) (c t))) (v3 a' b' c') -/ rfl)
  have P := poin0 (f := fun t s => f (p + r • om (t,s)) + -m) (a := fun t s => r * L (p + r • om (t,s)) (v3 (-sin t) (cos t * cos s) (cos t * sin s))) (b := fun t s => r * L (p + r • om (t,s)) (v3 0 (-sin s) (cos s)))
    (by fun_prop) (by unfold v3; fun_prop) (by unfold v3; fun_prop) (fun t s => D (hasDerivAt_cos t) ((hasDerivAt_sin t).mul_const (cos s)) ((hasDerivAt_sin t).mul_const (sin s)))
    (fun t s => (D (hasDerivAt_const s (cos t)) ((hasDerivAt_cos s).const_mul (sin t)) ((hasDerivAt_sin s).const_mul (sin t))).congr_deriv (by simp only [om, v3, map_add, map_smul, smul_eq_mul]; /-> t s : ℝ  ⊢ (long) -/ ring))
    (by simp [om]) (by rw [Sp.add (by fun_prop) (by fun_prop), Sp.const]; /-> ⊢ (Sp.a fun q => f (p + r • om (q.1, q.2))) + -m = 0 -/ simp [hm])
  --> P : 0 ≤ Sp.a fun q => (r * (L (p + r • om (q.1, q.2))) (v3 (-sin q.1) (cos q.1 * cos q.2) (cos q.1 * sin q.2))) ^ 2 + (r * (L (p + r • om (q.1, q.2))) (v3 0 (-sin q.2) (cos q.2))) ^ 2 + -2 * (f (p + r • om (q.1, q.2)) + -m) ^ 2
  have := P.trans (Sp.mono (g := fun q => r^2 * (∑ k, L (p + r • om q) (e3 k)^2) + (-r^2) * L (p + r • om q) (om q)^2 + -2 * f (p + r • om q)^2 + 4*m * f (p + r • om q) + -2*m^2) (by unfold v3; fun_prop) (by fun_prop) fun q => le_of_eq (by
    --> q : ℝ × ℝ
    --> ⊢ (r * (L (p + r • om (q.1, q.2))) (v3 (-sin q.1) (cos q.1 * cos q.2) (cos q.1 * sin q.2))) ^ 2 + (r * (L (p + r • om (q.1, q.2))) (v3 0 (-sin q.2) (cos q.2))) ^ 2 + -2 * (f (p + r • om (q.1, q.2)) + -m) ^ 2 = r ^ 2 * ∑ k, (L (p + r • om q)) (e3 k) ^ 2 + -r ^ 2 * (L (p + r • om q)) (om q) ^ 2 + -2 * f (p + r • om q) ^ 2 + 4 * m * f (p + r • om q) + -2 * m ^ 2
    simp only [Prod.mk.eta]; generalize p + r • om q = y
    --> y : Space
    --> ⊢ (r * (L y) …) ^ 2 + (r * (L y) (v3 0 (-sin q.2) (cos q.2))) ^ 2 + -2 * (f y + -m) ^ 2 = r ^ 2 * ∑ k, (L y) (e3 k) ^ 2 + -r ^ 2 * (L y) (om q) ^ 2 + -2 * f y ^ 2 + 4 * m * f y + -2 * m ^ 2
    simp only [om, v3, map_add, map_smul, smul_eq_mul, Fin.sum_univ_three]; ring_nf; simp only [cos_sq']; ring))
  --> this : 0 ≤ Sp.a fun q => r ^ 2 * ∑ k, (L (p + r • om q)) (e3 k) ^ 2 + -r ^ 2 * (L (p + r • om q)) (om q) ^ 2 + -2 * f (p + r • om q) ^ 2 + 4 * m * f (p + r • om q) + -2 * m ^ 2
  simp (disch := fun_prop) only [Sp.add, Sp.sm, Sp.const, hm] at this
  --> this : 0 ≤ (((r ^ 2 * Sp.a fun q => ∑ k, (L (p + r • om q)) (e3 k) ^ 2) + -r ^ 2 * Sp.a fun q => (L (p + r • om q)) (om q) ^ 2) + -2 * Sp.a fun q => f (p + r • om q) ^ 2) + 4 * m * m + -2 * m ^ 2
  linarith
lemma pol2 {F : ℝ × ℝ → ENNReal} (m : Measurable F) : ∫⁻ q, F q = ∫⁻ r in Ioi 0, ∫⁻ t in Icc (-π) π, ENNReal.ofReal r * F (r * cos t, r * sin t) := by
  rw [← lintegral_comp_polarCoord_symm, polarCoord_target, Measure.volume_eq_prod, ← Measure.prod_restrict, restrict_Ioo_eq_restrict_Icc]
  simp only [polarCoord_symm_apply, smul_eq_mul]; rw [lintegral_prod _ (by fun_prop)]
lemma pol3 {F : Space → ENNReal} (m : Measurable F) : ∫⁻ y, F y = ∫⁻ r in Ioi 0, ∫⁻ q in Sp.K, ENNReal.ofReal (r^2 * sin q.1) * F (r • om q) := by
  have mp : MeasurePreserving fun q : ℝ × ℝ × ℝ => v3 q.1 q.2.1 q.2.2 := by
    have := ((PiLp.volume_preserving_toLp (Fin 3)).comp (volume_preserving_piFinSuccAbove (fun _ : Fin 3 => ℝ) 0).symm).comp ((MeasurePreserving.id (volume : Measure ℝ)).prod (volume_preserving_finTwoArrow ℝ).symm)
    --> this : MeasurePreserving ((WithLp.toLp 2 ∘ ⇑(MeasurableEquiv.piFinSuccAbove (fun x => ℝ) 0).symm) ∘ Prod.map id ⇑MeasurableEquiv.finTwoArrow.symm) (volume.prod volume) volume
    refine this.congr (by unfold v3; fun_prop) (ae_of_all _ fun q => ?_)
    --> q : ℝ × ℝ × ℝ
    --> ⊢ ((WithLp.toLp 2 ∘ ⇑(MeasurableEquiv.piFinSuccAbove (fun x => ℝ) 0).symm) ∘ Prod.map id ⇑MeasurableEquiv.finTwoArrow.symm) q = (fun q => v3 q.1 q.2.1 q.2.2) q
    simp only [v3_eq]; ext k; /-> k : Fin 3  ⊢ (… q).ofLp k = !₂[q.1, q.2.1, q.2.2].ofLp k -/ fin_cases k <;> rfl
  have m1 : Measurable fun q : ℝ × ℝ => ∫⁻ t in Icc (-π) π, ENNReal.ofReal q.2 * F (v3 q.1 (q.2 * cos t) (q.2 * sin t)) := Measurable.lintegral_prod_right (by unfold v3; /-> ⊢ Measurable (uncurry fun q t => ENNReal.ofReal q.2 * F (q.1 • e3 0 + (q.2 * cos t) • e3 1 + (q.2 * sin t) • e3 2)) -/ fun_prop)
  rw [← mp.lintegral_comp m]
  --> ⊢ ∫⁻ (a : ℝ × ℝ × ℝ), F (v3 a.1 a.2.1 a.2.2) ∂volume = …
  refine Eq.trans ?_ ((pol2 m1).trans (setLIntegral_congr_fun measurableSet_Ioi fun r (r0 : 0 < r) => ?_))
  --> ⊢ … = ∫⁻ (q : ℝ × ℝ), ∫⁻ (t : ℝ) in Icc (-π) π, ENNReal.ofReal q.2 * F (v3 q.1 (q.2 * cos t) (q.2 * sin t))
  · refine (lintegral_prod _ (m.comp mp.1).aemeasurable).trans (Eq.trans (lintegral_congr fun z => ?_) (lintegral_prod _ m1.aemeasurable).symm)
    --> z : ℝ
    --> ⊢ ∫⁻ (y : ℝ × ℝ), (F ∘ fun q => v3 q.1 q.2.1 q.2.2) (z, y) ∂volume = ∫⁻ (y : ℝ), ∫⁻ (t : ℝ) in Icc (-π) π, ENNReal.ofReal (z, y).2 * F (v3 (z, y).1 ((z, y).2 * cos t) ((z, y).2 * sin t)) ∂volume
    rw [pol2 (by unfold v3; /-> ⊢ Measurable fun y => (F ∘ fun q => q.1 • e3 0 + q.2.1 • e3 1 + q.2.2 • e3 2) (z, y) -/ fun_prop)]
    --> ⊢ ∫⁻ (r : ℝ) in Ioi 0, ∫⁻ (t : ℝ) in Icc (-π) π, ENNReal.ofReal r * (F ∘ fun q => v3 q.1 q.2.1 q.2.2) (z, r * cos t, r * sin t) = …
    refine setLIntegral_eq_of_support_subset fun r h => ?_
    --> r : ℝ
    --> h : r ∈ support fun r => ∫⁻ (t : ℝ) in Icc (-π) π, ENNReal.ofReal r * (F ∘ fun q => v3 q.1 q.2.1 q.2.2) (z, r * cos t, r * sin t)
    --> ⊢ r ∈ Ioi 0
    by_contra c; /-> c : r ∉ Ioi 0  ⊢ False -/ simp [ENNReal.ofReal_of_nonpos (not_lt.1 c)] at h
  --> r : ℝ;  r0 : 0 < r
  --> ⊢ ∫⁻ (t : ℝ) in Icc (-π) π, ENNReal.ofReal r * ∫⁻ (t_1 : ℝ) in Icc (-π) π, ENNReal.ofReal (r * cos t, r * sin t).2 * F (v3 (r * cos t, r * sin t).1 ((r * cos t, r * sin t).2 * cos t_1) ((r * cos t, r * sin t).2 * sin t_1)) = …
  · simp only [Sp]; rw [Measure.volume_eq_prod, ← Measure.prod_restrict, lintegral_prod _ (by fun_prop)]
    --> ⊢ ∫⁻ (t : ℝ) in Icc (-π) π, ENNReal.ofReal r * ∫⁻ (t_1 : ℝ) in Icc (-π) π, ENNReal.ofReal (r * sin t) * F (v3 (r * cos t) (r * sin t * cos t_1) (r * sin t * sin t_1)) = ∫⁻ (x : ℝ) in Icc 0 π, ∫⁻ (y : ℝ) in Icc (-π) π, ENNReal.ofReal (r ^ 2 * sin (x, y).1) * F (r • om (x, y))
    rw [← lintegral_indicator measurableSet_Icc, ← lintegral_indicator measurableSet_Icc]
    --> ⊢ ∫⁻ (a : ℝ), (Icc (-π) π).indicator (fun t => …) a = ∫⁻ (a : ℝ), (Icc 0 π).indicator (fun x => …) a
    refine lintegral_congr fun t => ?_
    --> t : ℝ  ⊢ (Icc (-π) π).indicator … t = (Icc 0 π).indicator … t
    by_cases h : t ∈ Icc 0 π
    --> h : t ∈ Icc 0 π
    · rw [indicator_of_mem h, indicator_of_mem (show t ∈ Icc (-π) π from ⟨by linarith [h.1, pi_pos], h.2⟩), ← lintegral_const_mul' _ _ ENNReal.ofReal_ne_top]
      --> ⊢ ∫⁻ (a : ℝ) in Icc (-π) π, ENNReal.ofReal r * (ENNReal.ofReal (r * sin t) * F (v3 (r * cos t) (r * sin t * cos a) (r * sin t * sin a))) = ∫⁻ (y : ℝ) in Icc (-π) π, ENNReal.ofReal (r ^ 2 * sin (t, y).1) * F (r • om (t, y))
      refine lintegral_congr fun s => ?_
      --> s : ℝ
      --> ⊢ ENNReal.ofReal r * (ENNReal.ofReal (r * sin t) * F (v3 (r * cos t) (r * sin t * cos s) (r * sin t * sin s))) = ENNReal.ofReal (r ^ 2 * sin (t, s).1) * F (r • om (t, s))
      simp only [pow_two, mul_assoc, ENNReal.ofReal_mul r0.le, om, v3, smul_add, smul_smul]
    --> h : t ∉ Icc 0 π
    · rw [indicator_of_notMem h, indicator_apply_eq_zero]; intro k
      --> k : t ∈ Icc (-π) π
      --> ⊢ ENNReal.ofReal r * ∫⁻ (t_1 : ℝ) in Icc (-π) π, ENNReal.ofReal (r * sin t) * F (v3 (r * cos t) (r * sin t * cos t_1) (r * sin t * sin t_1)) = 0
      have := sin_nonpos_of_nonpos_of_neg_pi_le (x := t) (by grind) k.1
      --> this : sin t ≤ 0
      simp [ENNReal.ofReal_of_nonpos (mul_nonpos_of_nonneg_of_nonpos r0.le this)]
lemma polar {H : Space → ℝ} (i : Integrable H) : IntegrableOn (fun r => r^2 * Sp.a fun q => H (r • om q)) (Ioi 0) ∧ ∫ y, H y = 4*π * ∫ r in Ioi 0, r^2 * Sp.a fun q => H (r • om q) := by
  let μ := (volume.restrict (Ioi (0:ℝ))).prod (volume.restrict Sp.K)
  have m1 : Measurable fun q : ℝ × ℝ × ℝ => q.1 • om q.2 := by fun_prop
  have m2 : Measurable fun q : ℝ × ℝ × ℝ => ENNReal.ofReal (q.1^2 * sin q.2.1) := by fun_prop
  have e : (volume : Measure Space) = (μ.withDensity fun q => ENNReal.ofReal (q.1^2 * sin q.2.1)).map fun q => q.1 • om q.2 := Measure.ext_of_lintegral _ fun F m => by
    --> F : Space → ENNReal;  m : Measurable F
    --> ⊢ ∫⁻ (a : Space), F a = ∫⁻ (a : Space), F a ∂Measure.map (fun q => q.1 • om q.2) (μ.withDensity fun q => ENNReal.ofReal (q.1 ^ 2 * sin q.2.1))
    rw [pol3 m, lintegral_map m m1, lintegral_withDensity_eq_lintegral_mul _ m2 (by fun_prop), lintegral_prod _ (by fun_prop)]; /-> ⊢ ∫⁻ (r : ℝ) in Ioi 0, ∫⁻ (q : ℝ × ℝ) in Sp.K, ENNReal.ofReal (r ^ 2 * sin q.1) * F (r • om q) = ∫⁻ (x : ℝ) in Ioi 0, ∫⁻ (y : ℝ × ℝ) in Sp.K, ((fun q => …) * fun a => F (a.1 • om a.2)) (x, y) -/ rfl
  have k (r : ℝ) : ∫ q in Sp.K, (ENNReal.ofReal (r^2 * sin q.1)).toReal • H (r • om q) = 4*π * (r^2 * Sp.a fun q => H (r • om q)) := by
    simp only [Wt.a, ← integral_const_mul]; refine setIntegral_congr_fun Sp.k.measurableSet fun q m => ?_
    --> q : ℝ × ℝ;  m : q ∈ Sp.K
    --> ⊢ (ENNReal.ofReal (r ^ 2 * sin q.1)).toReal • H (r • om q) = 4 * π * (r ^ 2 * (Sp.w q * H (r • om q)))
    simp only [ENNReal.toReal_ofReal (mul_nonneg (sq_nonneg r) (sin_nonneg_of_mem_Icc m.1)), Sp, smul_eq_mul]; /-> ⊢ r ^ 2 * sin q.1 * H (r • om q) = 4 * π * (r ^ 2 * (sin q.1 / (4 * π) * H (r • om q))) -/ field_simp
  rw [e] at i ⊢
  --> i : Integrable H (Measure.map (fun q => q.1 • om q.2) (μ.withDensity fun q => ENNReal.ofReal (q.1 ^ 2 * sin q.2.1)))
  --> ⊢ … ∧ ∫ (y : Space), H y ∂Measure.map (fun q => q.1 • om q.2) (μ.withDensity fun q => ENNReal.ofReal (q.1 ^ 2 * sin q.2.1)) = …
  have j := (integrable_withDensity_iff_integrable_smul' m2 (by simp)).1 (i.comp_measurable m1)
  --> j : Integrable (fun x => (ENNReal.ofReal (x.1 ^ 2 * sin x.2.1)).toReal • (H ∘ fun q => q.1 • om q.2) x) μ
  have j' := j.integral_prod_left
  --> j' : Integrable (fun x => ∫ (y : ℝ × ℝ) in Sp.K, (ENNReal.ofReal ((x, y).1 ^ 2 * sin (x, y).2.1)).toReal • (H ∘ fun q => q.1 • om q.2) (x, y)) (volume.restrict (Ioi 0))
  simp only [comp_apply, k] at j j'
  --> j : Integrable (fun x => (ENNReal.ofReal (x.1 ^ 2 * sin x.2.1)).toReal • H (x.1 • om x.2)) μ
  --> j' : Integrable (fun x => 4 * π * (x ^ 2 * Sp.a fun q => H (x • om q))) (volume.restrict (Ioi 0))
  refine ⟨(integrable_const_mul_iff (IsUnit.mk0 _ (by positivity)) _).1 j', ?_⟩
  --> ⊢ ∫ (y : Space), H y ∂Measure.map (fun q => q.1 • om q.2) (μ.withDensity fun q => ENNReal.ofReal (q.1 ^ 2 * sin q.2.1)) = 4 * π * ∫ (r : ℝ) in Ioi 0, r ^ 2 * Sp.a fun q => H (r • om q)
  rw [integral_map m1.aemeasurable i.1, integral_withDensity_eq_integral_toReal_smul m2 (by simp), integral_prod _ j]
  --> ⊢ ∫ (x : ℝ) in Ioi 0, ∫ (y : ℝ × ℝ) in Sp.K, (ENNReal.ofReal ((x, y).1 ^ 2 * sin (x, y).2.1)).toReal • H ((x, y).1 • om (x, y).2) = …
  simp only [k]; /-> ⊢ ∫ (x : ℝ) in Ioi 0, 4 * π * (x ^ 2 * Sp.a fun q => H (x • om q)) = … -/ rw [integral_const_mul]
end
end
section

section
open Numerics Finset
variable (X : Facts)
def In (i : ℕ) (r : ℝ) := i < n ∧ kn i ≤ r ∧ r ≤ kn (i+1)
def fa : ℕ → ℝ | 0 => 1 | 1 => -4 | 2 => 12 | _ => -24
def Sd (k d : ℕ) (s : ℝ) := ∑ j ∈ range n, cf k j * fa d * max (kn (j+1)^2 - s) 0 ^ (4-d)
@[fun_prop] lemma Sd_c (k d) : Continuous (Sd k d) := by unfold Sd; /-> ⊢ Continuous fun s => ∑ j ∈ range n, cf k j * fa d * max (kn (j + 1) ^ 2 - s) 0 ^ (4 - d) -/ fun_prop
lemma dmax (m : ℕ) (x : ℝ) : HasDerivAt (fun x : ℝ => max x 0 ^ (m+2)) ((m+2) * max x 0 ^ (m+1)) x := …  -- left out, as it's proved elsewhere
lemma Sd_d (k d) (h : d < 3) (s) : HasDerivAt (Sd k d) (Sd k (d+1) s) s := by
  refine HasDerivAt.fun_sum fun j _ => ?_
  --> j : ℕ;  x✝ : j ∈ range n
  --> ⊢ HasDerivAt (fun y => cf k j * fa d * max (kn (j + 1) ^ 2 - y) 0 ^ (4 - d)) (cf k j * fa (d + 1) * max (kn (j + 1) ^ 2 - s) 0 ^ (4 - (d + 1))) s
  rw [show 4-d = (2-d)+2 by omega]
  --> ⊢ HasDerivAt (fun y => cf k j * fa d * max (kn (j + 1) ^ 2 - y) 0 ^ (2 - d + 2)) … s
  refine (((dmax (2-d) _).comp_const_sub (kn (j+1)^2) s).const_mul _).congr_deriv ?_
  --> ⊢ cf k j * fa d * -((↑(2 - d) + 2) * max (kn (j + 1) ^ 2 - s) 0 ^ (2 - d + 1)) = cf k j * fa (d + 1) * …
  interval_cases d <;> norm_num [fa] <;> ring
lemma pv_rad (k i) {r c h : ℝ} (e : |r - c| ≤ h) : |pv k i r - pv k i c| ≤ rad k i c h := by
  have : pv k i r - pv k i c = ∑ d ∈ range 10, (∑ m ∈ range 11, CC k i m * (m.choose (d+1) : ℝ) * c^(m-(d+1))) * (r-c)^(d+1) := by
    simp only [pv, sum_range_succ, sum_range_zero]; norm_num [Nat.choose]; ring
  rw [this]; refine (abs_sum_le_sum_abs _ _).trans (sum_le_sum fun d _ => ?_)
  --> d : ℕ;  x✝ : d ∈ range 10
  --> ⊢ |(∑ m ∈ range 11, CC k i m * ↑(m.choose (d + 1)) * c ^ (m - (d + 1))) * (r - c) ^ (d + 1)| ≤ |∑ m ∈ range 11, CC k i m * ↑(m.choose (d + 1)) * c ^ (m - (d + 1))| * h ^ (d + 1)
  rw [abs_mul, abs_pow]; /-> ⊢ … * |r - c| ^ (d + 1) ≤ |∑ m ∈ range 11, CC k i m * ↑(m.choose (d + 1)) * c ^ (m - (d + 1))| * h ^ (d + 1) -/ gcongr
lemma plo_b (k i) {l u r : ℝ} (a : l ≤ r) (b : r ≤ u) : plo k i l u ≤ pv k i r ∧ pv k i r ≤ 2 * pv k i ((l+u)/2) - plo k i l u := by
  have := abs_le.1 (pv_rad k i (r := r) (c := (l+u)/2) (h := (u-l)/2) (abs_le.2 ⟨by linarith, by linarith⟩))
  --> this : -rad k i ((l + u) / 2) ((u - l) / 2) ≤ pv k i r - pv k i ((l + u) / 2) ∧ pv k i r - pv k i ((l + u) / 2) ≤ rad k i ((l + u) / 2) ((u - l) / 2)
  unfold plo; /-> ⊢ pv k i ((l + u) / 2) - rad k i ((l + u) / 2) ((u - l) / 2) ≤ pv k i r ∧ pv k i r ≤ 2 * pv k i ((l + u) / 2) - (pv k i ((l + u) / 2) - rad k i ((l + u) / 2) ((u - l) / 2)) -/ constructor <;> linarith [this.1, this.2]
variable {i j t : ℕ} {r s : ℝ}
lemma In.lo (h : In i r) (k) : lo k i ≤ pv k i r := (plo_b k i h.2.1 h.2.2).1
lemma In.hi (h : In i r) (k) : pv k i r ≤ hi k i := (plo_b k i h.2.1 h.2.2).2
def d0 (s : ℝ) := -(30 * Sd 0 1 s + 40*s*Sd 0 2 s + 8*s^2*Sd 0 3 s + 6 * Sd 1 1 s + 4*s*Sd 1 2 s)/4
def gg (r : ℝ) := r * Sd 0 0 (r^2)
def Fe (s : ℝ) := Sd 1 0 s + 0.000001
def val (r : ℝ) : ℕ → ℝ
  | 0 => r^2 * (Sd 0 0 (r^2) + 2*r^2*Sd 0 1 (r^2) + Sd 1 0 (r^2)/2)
  | 1 => Sd 0 0 (r^2) + Sd 1 0 (r^2)/2
  | 2 => r^2 * d0 (r^2) - 8*r*(Sd 0 0 (r^2) + Sd 1 0 (r^2))
  | 3 => Sd 1 0 (r^2)
  | 4 => Sd 0 0 (r^2)
  | 5 => gg r
  | 6 => Sd 0 0 (r^2) + 2*r^2*Sd 0 1 (r^2)
  | 7 => gg r + 2*r*Sd 1 0 (r^2)
  | _ => Sd 1 0 (r^2) + Sd 0 0 (r^2)/2
def st (g : ℕ → ℝ) (r : ℝ) := ∑ t ∈ range (16*n), (Set.Ioc (node t) (node (t+1))).indicator (fun _ => g t) r
lemma mx {l u x : ℝ} (a) (h : l ≤ x) (k : x ≤ u) : a * x ≤ max (a*l) (a*u) := by
  rcases le_total 0 a with p | p
  · exact le_max_of_le_right (by nlinarith)
  · exact le_max_of_le_left (by nlinarith)
lemma mn {l u x : ℝ} (a) (h : l ≤ x) (k : x ≤ u) : min (a*l) (a*u) ≤ a*x := by simpa [or_comm] using mx (-a) h k
lemma half {x c w : ℝ} (h : |x - c| ≤ w) : ∃ a ∈ range 2, |x - (c + ((a:ℕ) * w - w/2))| ≤ w/2 := by
  obtain ⟨a,b⟩ := abs_le.1 h
  --> a : -w ≤ x - c;  b : x - c ≤ w
  rcases le_total x c with p | p
  --> p : x ≤ c
  · exact ⟨0, by simp, by push_cast; /-> ⊢ |x - (c + (0 * w - w / 2))| ≤ w / 2 -/ exact abs_le.2 ⟨by linarith, by linarith⟩⟩
  --> p : c ≤ x
  · exact ⟨1, by simp, by push_cast; /-> ⊢ |x - (c + (1 * w - w / 2))| ≤ w / 2 -/ exact abs_le.2 ⟨by linarith, by linarith⟩⟩
lemma cub_b (a b c d) {x y w : ℝ} (h : |x - y| ≤ w) : a + x*(b+x*(c+x*d)) ≤ cub a b c d y w := by
  have k {u v : ℝ} (e : |u| ≤ v) : |(x-y)*u| ≤ w*v := norm_mul_le_of_le (a₁ := x-y) (a₂ := u) h e
  have l (z : ℝ) {u v : ℝ} (e : |u| ≤ v) : |z+u| ≤ |z|+v := (abs_add_le z u).trans (by linarith)
  have := (abs_le.1 (k (l (b+y*(2*c+3*y*d)) (k (l (c+3*y*d) (k (le_refl |d|))))))).2
  --> this : (x - y) * (b + y * (2 * c + 3 * y * d) + (x - y) * (c + 3 * y * d + (x - y) * d)) ≤ w * (|b + y * (2 * c + 3 * y * d)| + w * (|c + 3 * y * d| + w * |d|))
  unfold cub; /-> ⊢ a + x * (b + x * (c + x * d)) ≤ a + y * (b + y * (c + y * d)) + w * (|b + y * (2 * c + 3 * y * d)| + w * (|c + 3 * y * d| + w * |d|)) -/ linarith
lemma pbox_b {A B el eh q a b c d x e D : ℝ} (A0 : 0 ≤ A) (B0 : 0 ≤ B) (q0 : 0 ≤ q) (x0 : 0 ≤ x) (e0 : 0 ≤ e) (D0 : 0 ≤ D) (l : el ≤ e) (u : e ≤ eh) (hD : D^2 ≤ e+q*x) (m) :
    ∀ y w, pbox m A B el eh q a b c d y w = 0 → |x-y| ≤ w → (a + x*(b+x*(c+x*d))) * D^3 ≤ A*e+B*x := by
  induction m with
  --> ⊢ ∀ (y w : ℝ), pbox 0 A B el eh q a b c d y w = 0 → …
  | zero => intro y w h; rw [pbox] at h; /-> y w : ℝ;  h : (if 0 = 0 then 1 else if ptest A B el eh q (cub a b c d y w) (y - w) (y + w) = 0 then 0 else ∑ e ∈ range 2, pbox (0 - 1) A B el eh q a b c d (y + (↑e * w - w / 2)) (w / 2)) = 0 -/ simp at h
  | succ m ih =>
    --> ih : ∀ (y w : ℝ), pbox m A B el eh q a b c d y w = 0 → |x - y| ≤ w → (a + x * (b + x * (c + x * d))) * D ^ 3 ≤ A * e + B * x
    --> ⊢ ∀ (y w : ℝ), pbox (m + 1) A B el eh q a b c d y w = 0 → …
    intro y w h k; rw [pbox, if_neg (by omega)] at h
    --> y w : ℝ
    --> h : (if ptest A B el eh q (cub a b c d y w) (y - w) (y + w) = 0 then 0 else ∑ e ∈ range 2, pbox (m + 1 - 1) A B el eh q a b c d (y + (↑e * w - w / 2)) (w / 2)) = 0
    --> k : |x - y| ≤ w
    split_ifs at h with p
    swap
    --> p : ¬ptest A B el eh q (cub a b c d y w) (y - w) (y + w) = 0
    --> h : ∑ e ∈ range 2, pbox (m + 1 - 1) A B el eh q a b c d (y + (↑e * w - w / 2)) (w / 2) = 0
    · obtain ⟨z, mz, hz⟩ := half k; /-> z : ℕ;  mz : z ∈ range 2;  hz : |x - (y + (↑z * w - w / 2))| ≤ w / 2 -/ exact ih _ _ (sum_eq_zero_iff.1 h z mz) hz
    --> p : ptest A B el eh q (cub a b c d y w) (y - w) (y + w) = 0;  h : 0 = 0
    refine (mul_le_mul_of_nonneg_right (cub_b a b c d k) (by positivity)).trans ?_
    --> ⊢ cub a b c d y w * D ^ 3 ≤ A * e + B * x
    generalize cub a b c d y w = K at *
    --> K : ℝ;  p : ptest A B el eh q K (y - w) (y + w) = 0  ⊢ K * D ^ 3 ≤ A * e + B * x
    rcases le_or_gt K 0 with z | z
    --> z : K ≤ 0
    · exact (mul_nonpos_of_nonpos_of_nonneg z (by positivity)).trans (by positivity)
    --> z : 0 < K
    obtain ⟨k1,k2⟩ := abs_le.1 k
    --> k1 : -w ≤ x - y;  k2 : x - y ≤ w
    have : D ≤ √(eh+q*(y+w)) := Real.le_sqrt_of_sq_le (by nlinarith)
    have : K*D*D^2 ≤ K*√(eh+q*(y+w))*(e+q*x) := by gcongr
    dsimp only [ptest] at p; split_ifs at p with p'
    --> p' : K ≤ 0 ∨ 0 ≤ A - K * √(eh + q * (y + w)) ∧ 0 ≤ B - K * √(eh + q * (y + w)) * q ∨ 0 < min ((A - K * √(eh + q * (y + w))) * el) ((A - K * √(eh + q * (y + w))) * eh) + min ((B - K * √(eh + q * (y + w)) * q) * (y - w)) ((B - K * √(eh + q * (y + w)) * q) * (y + w)) - 1e-90
    --> p : 0 = 0
    rcases p' with p | p | p
    --> p : K ≤ 0
    · linarith
    --> p : 0 ≤ A - K * √(eh + q * (y + w)) ∧ 0 ≤ B - K * √(eh + q * (y + w)) * q
    · linarith [mul_nonneg p.1 e0, mul_nonneg p.2 x0]
    --> p : 0 < min ((A - K * √(eh + q * (y + w))) * el) ((A - K * √(eh + q * (y + w))) * eh) + min ((B - K * √(eh + q * (y + w)) * q) * (y - w)) ((B - K * √(eh + q * (y + w)) * q) * (y + w)) - 1e-90
    · linarith [mn (A - K*√(eh+q*(y+w))) l u, mn (l := y-w) (u := y+w) (x := x) (B - K*√(eh+q*(y+w))*q) (by linarith) (by linarith)]
def nP (k : ℕ) : Space := !₂[nX k, nY k, nW k]
lemma nrm_e (y : Space) : nrm (y 0) (y 1) (y 2) = ‖y‖ := by simp [nrm, EuclideanSpace.norm_eq, Fin.sum_univ_three, pow_two]
lemma nZ_nn (k) : 0 ≤ nZ k := Nat.cast_nonneg _
lemma ubox_b {p : Space} (h : In i ‖p‖) (far : ∀ k < 10, 0.001 ≤ ‖p - nP k‖) (d) : ∀ x y z w, ubox d i x y z w = 0 → |p 0 - x| ≤ w → |p 1 - y| ≤ w → |p 2 - z| ≤ w →
    ∑ k ∈ range 10, nZ k * (hi 8 i * (1/‖p - nP k‖) + be i k * (1/‖p - nP k‖)^3) ≤ Ub i := by
  induction d with
  --> ⊢ ∀ (x y z w : ℝ), ubox 0 i x y z w = 0 → …
  | zero => intro x y z w h; rw [ubox] at h; /-> x y z w : ℝ;  h : (if 0 = 0 then 1 else if nrm x y z + 1.7321 * w < kn i ∨ kn (i + 1) < nrm x y z - 1.7321 * w ∨ ∑ k ∈ range 10, nZ k * ut (hi 8 i) (be i k) (nrm (x - nX k) (y - nY k) (z - nW k)) (1.7321 * w) ≤ Ub i then 0 else ∑ a ∈ range 2, ∑ b ∈ range 2, ∑ c ∈ range 2, ubox (0 - 1) i (x + (↑a * w - w / 2)) (y + (↑b * w - w / 2)) (z + (↑c * w - w / 2)) (w / 2)) = 0 -/ simp at h
  | succ m ih =>
    --> m : ℕ
    --> ih : ∀ (x y z w : ℝ), ubox m i x y z w = 0 → |p.ofLp 0 - x| ≤ w → |p.ofLp 1 - y| ≤ w → |p.ofLp 2 - z| ≤ w → ∑ k ∈ range 10, nZ k * (hi 8 i * (1 / ‖p - nP k‖) + be i k * (1 / ‖p - nP k‖) ^ 3) ≤ Ub i
    --> ⊢ ∀ (x y z w : ℝ), ubox (m + 1) i x y z w = 0 → …
    intro x y z w u a b c; rw [ubox, if_neg (by omega)] at u
    --> x y z w : ℝ
    --> u : (if nrm x y z + 1.7321 * w < kn i ∨ kn (i + 1) < nrm x y z - 1.7321 * w ∨ ∑ k ∈ range 10, nZ k * ut (hi 8 i) (be i k) (nrm (x - nX k) (y - nY k) (z - nW k)) (1.7321 * w) ≤ Ub i then 0 else ∑ a ∈ range 2, ∑ b ∈ range 2, ∑ c ∈ range 2, ubox (m + 1 - 1) i (x + (↑a * w - w / 2)) (y + (↑b * w - w / 2)) (z + (↑c * w - w / 2)) (w / 2)) = 0
    --> a : |p.ofLp 0 - x| ≤ w;  b : |p.ofLp 1 - y| ≤ w;  c : |p.ofLp 2 - z| ≤ w
    split_ifs at u with q
    swap
    --> q : ¬(nrm x y z + 1.7321 * w < kn i ∨ kn (i + 1) < nrm x y z - 1.7321 * w ∨ ∑ k ∈ range 10, nZ k * ut (hi 8 i) (be i k) (nrm (x - nX k) (y - nY k) (z - nW k)) (1.7321 * w) ≤ Ub i)
    --> u : ∑ a ∈ range 2, ∑ b ∈ range 2, ∑ c ∈ range 2, ubox (m + 1 - 1) i (x + (↑a * w - w / 2)) (y + (↑b * w - w / 2)) (z + (↑c * w - w / 2)) (w / 2) = 0
    · obtain ⟨_, ma, a⟩ := half a; obtain ⟨_, mb, b⟩ := half b; obtain ⟨_, mc, c⟩ := half c
      --> ma : w✝² ∈ range 2;  a : |p.ofLp 0 - (x + (↑w✝² * w - w / 2))| ≤ w / 2;  mb : w✝¹ ∈ range 2
      --> b : |p.ofLp 1 - (y + (↑w✝¹ * w - w / 2))| ≤ w / 2;  mc : w✝ ∈ range 2
      --> c : |p.ofLp 2 - (z + (↑w✝ * w - w / 2))| ≤ w / 2
      exact ih _ _ _ _ (sum_eq_zero_iff.1 (sum_eq_zero_iff.1 (sum_eq_zero_iff.1 u _ ma) _ mb) _ mc) a b c
    --> q : nrm x y z + 1.7321 * w < kn i ∨ kn (i + 1) < nrm x y z - 1.7321 * w ∨ ∑ k ∈ range 10, nZ k * ut (hi 8 i) (be i k) (nrm (x - nX k) (y - nY k) (z - nW k)) (1.7321 * w) ≤ Ub i
    --> u : 0 = 0
    have w0 := (abs_nonneg _).trans a
    --> w0 : 0 ≤ w
    have e : ‖p - !₂[x,y,z]‖ ≤ 1.7321*w := by
      rw [← nrm_e]; change nrm (p 0 - x) (p 1 - y) (p 2 - z) ≤ _
      --> ⊢ nrm (p.ofLp 0 - x) (p.ofLp 1 - y) (p.ofLp 2 - z) ≤ 1.7321 * w
      have s {t : ℝ} (h : |t| ≤ w) : t^2 ≤ w^2 := sq_le_sq.2 (h.trans (le_abs_self _))
      exact Real.sqrt_le_iff.2 ⟨by positivity, by linarith [s a, s b, s c, sq_nonneg w]⟩
    have t := abs_le.1 ((abs_norm_sub_norm_le _ _).trans e)
    --> t : -(1.7321 * w) ≤ ‖p‖ - ‖!₂[x, y, z]‖ ∧ ‖p‖ - ‖!₂[x, y, z]‖ ≤ 1.7321 * w
    rw [show nrm x y z = _ from nrm_e !₂[x,y,z]] at q
    --> q : ‖!₂[x, y, z]‖ + 1.7321 * w < kn i ∨ kn (i + 1) < ‖!₂[x, y, z]‖ - 1.7321 * w ∨ …
    rcases q with q | q | q
    --> q : ‖!₂[x, y, z]‖ + 1.7321 * w < kn i
    · linarith [t.2, h.2.1]
    --> q : kn (i + 1) < ‖!₂[x, y, z]‖ - 1.7321 * w
    · linarith [t.1, h.2.2]
    --> q : ∑ k ∈ range 10, nZ k * ut (hi 8 i) (be i k) (nrm (x - nX k) (y - nY k) (z - nW k)) (1.7321 * w) ≤ Ub i
    refine le_trans (sum_le_sum fun k m => mul_le_mul_of_nonneg_left ?_ (nZ_nn k)) q
    --> ih : ∀ (x y z w : ℝ), ubox m✝ i x y z w = 0 → …;  k : ℕ;  m : k ∈ range 10
    --> ⊢ hi 8 i * (1 / ‖p - nP k‖) + be i k * (1 / ‖p - nP k‖) ^ 3 ≤ ut (hi 8 i) (be i k) (nrm (x - nX k) (y - nY k) (z - nW k)) (1.7321 * w)
    rw [show nrm (x - nX k) (y - nY k) (z - nW k) = _ from nrm_e (!₂[x,y,z] - nP k)]
    --> ⊢ … ≤ ut (hi 8 i) (be i k) ‖!₂[x, y, z] - nP k‖ (1.7321 * w)
    rw [← sub_sub_sub_cancel_right _ _ (nP k)] at e
    --> e : ‖p - nP k - (!₂[x, y, z] - nP k)‖ ≤ 1.7321 * w
    obtain ⟨t1,t2⟩ := abs_le.1 ((abs_norm_sub_norm_le _ _).trans e)
    --> t1 : -(1.7321 * w) ≤ ‖p - nP k‖ - ‖!₂[x, y, z] - nP k‖
    --> t2 : ‖p - nP k‖ - ‖!₂[x, y, z] - nP k‖ ≤ 1.7321 * w
    have f := far k (mem_range.1 m)
    --> f : 1e-3 ≤ ‖p - nP k‖
    generalize ‖!₂[x,y,z] - nP k‖ = D at *
    --> D : ℝ;  t1 : -(1.7321 * w) ≤ ‖p - nP k‖ - D;  t2 : ‖p - nP k‖ - D ≤ 1.7321 * w
    --> ⊢ hi 8 i * (1 / ‖p - nP k‖) + be i k * (1 / ‖p - nP k‖) ^ 3 ≤ ut (hi 8 i) (be i k) D (1.7321 * w)
    have : 0 < D + 1.7321*w := by linarith
    have l : 1/(D+1.7321*w) ≤ 1/‖p - nP k‖ := one_div_le_one_div_of_le (by linarith) (by linarith)
    have u : 1/‖p - nP k‖ ≤ 1/max (D-1.7321*w) 0.001 := one_div_le_one_div_of_le (by positivity) (max_le (by linarith) f)
    exact add_le_add (mx _ l u) (mx _ (pow_le_pow_left₀ (by positivity) l 3) (pow_le_pow_left₀ (by positivity) u 3))
def ft (l m : ℕ) := st fun t => feat (t/16) l m
def Lg (c : ℝ) : ℕ → ℝ | 0 => 1 | 1 => c | 2 => (3*c^2-1)/2 | _ => (5*c^3-3*c)/2
def Kf (r s c : ℝ) := ∑ l ∈ range 4, (∑ m ∈ range 16, ft l m r * ft l m s) * Lg c l
def hh (r : ℝ) := gg r + 2*r*Fe (r^2)
include X
lemma nd_lt (h : i < j) (k : j ≤ 16*n) : node i < node j := by
  induction j, h using Nat.le_induction with
  --> k : i.succ ≤ 16 * n  ⊢ node i < node i.succ
  | base => exact X.2.1 i k
  --> hmn✝ : i.succ ≤ j;  ih : j ≤ 16 * n → node i < node j;  k : j + 1 ≤ 16 * n  ⊢ node i < node (j + 1)
  | succ j _ ih => exact (ih (by omega)).trans (X.2.1 j k)
lemma nd_le (h : i ≤ j) (k : j ≤ 16*n) : node i ≤ node j := h.eq_or_lt.elim (fun e => e ▸ le_rfl) fun h => (nd_lt X h k).le
lemma nd_nn (k : j ≤ 16*n) : 0 ≤ node j := X.1.2.1 ▸ nd_le X j.zero_le k
lemma kn_le (h : i ≤ j) (k : j ≤ n) : kn i ≤ kn j := nd_le X (by omega) (by omega)
lemma kn_lt (h : i < j) (k : j ≤ n) : kn i < kn j := nd_lt X (by omega) (by omega)
lemma kn_nn (k : j ≤ n) : 0 ≤ kn j := nd_nn X (by omega)
lemma in_of (h : t < 16*n) (m : r ∈ Set.Ioc (node t) (node (t+1))) : In (t/16) r := ⟨by omega, (nd_le X (by omega) h.le).trans m.1.le, m.2.trans (nd_le X (by omega) (by omega))⟩
lemma cover (h : 0 < r) : kn n < r ∨ ∃ t < 16*n, r ∈ Set.Ioc (node t) (node (t+1)) := by
  unfold kn; generalize 16*n = m
  --> m : ℕ  ⊢ node m < r ∨ ∃ t < m, r ∈ Set.Ioc (node t) (node (t + 1))
  induction m with
  --> ⊢ node 0 < r ∨ ∃ t < 0, r ∈ Set.Ioc (node t) (node (t + 1))
  | zero => left; /-> ⊢ node 0 < r -/ rwa [X.1.2.1]
  | succ m ih =>
    --> ih : node m < r ∨ ∃ t < m, r ∈ Set.Ioc (node t) (node (t + 1))
    --> ⊢ node (m + 1) < r ∨ ∃ t < m + 1, r ∈ Set.Ioc (node t) (node (t + 1))
    rcases ih with a | ⟨t,a,b⟩
    --> a : node m < r
    · exact (lt_or_ge _ _).imp id fun b => ⟨m, by omega, a, b⟩
    --> t : ℕ;  a : t < m;  b : r ∈ Set.Ioc (node t) (node (t + 1))
    · exact .inr ⟨t, by omega, b⟩
lemma st_in (h : t < 16*n) (m : r ∈ Set.Ioc (node t) (node (t+1))) (g) : st g r = g t := by
  rw [st, sum_eq_single_of_mem t (mem_range.2 h), Set.indicator_of_mem m]
  --> ⊢ ∀ b ∈ range (16 * n), b ≠ t → (Set.Ioc (node b) (node (b + 1))).indicator (fun x => g b) r = 0
  refine fun j k e => Set.indicator_of_notMem (fun c => ?_) _
  --> j : ℕ;  k : j ∈ range (16 * n);  e : j ≠ t;  c : r ∈ Set.Ioc (node j) (node (j + 1))  ⊢ False
  rcases e.lt_or_gt with e | e
  --> e : j < t
  · linarith [nd_le X (i := j+1) e h.le, c.2, m.1]
  --> e : t < j
  · linarith [nd_le X (i := t+1) e (mem_range.1 k).le, c.1, m.2]
lemma st_out (h : kn n < r) (g) : st g r = 0 := sum_eq_zero fun t m => Set.indicator_of_notMem (fun c => h.not_ge (c.2.trans (nd_le X (mem_range.1 m) le_rfl))) _
lemma Sd_out (h : kn n ≤ r) (k d) (e : d < 4) : Sd k d (r^2) = 0 := sum_eq_zero fun j m => by
  --> ⊢ cf k j * fa d * max (kn (j + 1) ^ 2 - r ^ 2) 0 ^ (4 - d) = 0
  have m : j+1 ≤ n := mem_range.1 m
  rw [max_eq_right (by nlinarith [kn_le X m le_rfl, kn_nn X m]), zero_pow (by omega), mul_zero]
lemma Sd_in (h : In i r) (k d) (e : d < 4) : Sd k d (r^2) = ∑ m ∈ range 5, co k i m * ((m.descFactorial d : ℝ) * (r^2)^(m-d)) := by
  simp only [co, sum_mul]; rw [sum_comm]; refine sum_congr rfl fun j m => ?_
  --> j : ℕ;  m : j ∈ range n
  --> ⊢ cf k j * fa d * max (kn (j + 1) ^ 2 - r ^ 2) 0 ^ (4 - d) = ∑ x ∈ range 5, (if i ≤ j then cf k j * (↑(Nat.choose 4 x) * (-1) ^ x * (kn (j + 1) ^ 2) ^ (4 - x)) else 0) * (↑(x.descFactorial d) * (r ^ 2) ^ (x - d))
  have m : j+1 ≤ n := mem_range.1 m
  obtain ⟨a,b,c⟩ := h
  --> a : i < n;  b : kn i ≤ r;  c : r ≤ kn (i + 1)
  split_ifs with p
  --> p : i ≤ j  ⊢ … = ∑ x ∈ range 5, … * …
  · rw [max_eq_left (by nlinarith [kn_le X (i := i+1) (by omega) m, kn_nn X a.le])]
    --> ⊢ cf k j * fa d * (kn (j + 1) ^ 2 - r ^ 2) ^ (4 - d) = …
    interval_cases d <;> norm_num [sum_range_succ, fa, Nat.choose, Nat.descFactorial] <;> ring
  --> p : ¬i ≤ j  ⊢ … = ∑ x ∈ range 5, 0 * …
  · rw [max_eq_right (by nlinarith [kn_le X (i := j+1) (by omega) a.le, kn_nn X m]), zero_pow (by omega)]; /-> ⊢ cf k j * fa d * 0 = ∑ x ∈ range 5, 0 * (↑(x.descFactorial d) * (r ^ 2) ^ (x - d)) -/ simp
lemma pv_val (h : In i r) (k) (e : k < 9) : pv k i r = val r k := by
  have z k : co k i 5 = 0 := by simp [co]
  interval_cases k <;> simp (disch := omega) only [W.val, d0, gg, Sd_in X h, pv, sum_range_succ, sum_range_zero] <;> norm_num [CC, ce, cd, z, Nat.descFactorial] <;> ring
lemma lo_v (h : In i r) (k) (e : k < 9 := by omega) : lo k i ≤ val r k := pv_val X h k e ▸ h.lo k
lemma hi_v (h : In i r) (k) (e : k < 9 := by omega) : val r k ≤ hi k i := pv_val X h k e ▸ h.hi k
lemma in_l (h : i < n) : In i (kn i) := ⟨h, le_rfl, kn_le X (by omega) h⟩
lemma in_u (h : i < n) : In i (kn (i+1)) := ⟨h, kn_le X (by omega) h, le_rfl⟩
lemma Fe_pos (h : 0 ≤ r) : 0 < Fe (r^2) := by
  have k i (m : In i r) : 0 < Fe (r^2) := (X.2.2.1 i m.1).1.trans_le (add_le_add (lo_v X m 3) le_rfl)
  rcases h.eq_or_lt with e | h
  --> e : 0 = r
  · exact k 0 (by simpa [kn, X.1.2.1, ← e] using in_l X X.1.1)
  --> h : 0 < r
  rcases cover X h with o | ⟨t,a,b⟩
  --> o : kn n < r
  · rw [Fe, Sd_out X o.le] <;> norm_num
  --> t : ℕ;  a : t < 16 * n;  b : r ∈ Set.Ioc (node t) (node (t + 1))
  · exact k _ (in_of X a b)
lemma slope1 (a : In i r) (b : In i s) (l : r ≤ s) : lo 6 i * (s-r) ≤ gg s - gg r := by
  have d x : HasDerivAt gg (val x 6) x := by
    have := (hasDerivAt_id' x).fun_mul (HasDerivAt.comp (h := fun x : ℝ => x^2) x (Sd_d 0 0 (by omega) (x^2)) (hasDerivAt_pow 2 x))
    --> this : HasDerivAt (fun i => i * (Sd 0 0 ∘ fun x => x ^ 2) i) (1 * (Sd 0 0 ∘ fun x => x ^ 2) x + x * (Sd 0 (0 + 1) (x ^ 2) * (↑2 * x ^ (2 - 1)))) x
    exact this.congr_deriv (by simp [W.val]; /-> ⊢ x * (Sd 0 1 (x ^ 2) * (2 * x)) = 2 * x ^ 2 * Sd 0 1 (x ^ 2) -/ ring)
  exact (convex_Icc (kn i) (kn (i+1))).mul_sub_le_image_sub_of_le_deriv (fun x _ => (d x).continuousAt.continuousWithinAt) (fun x _ => (d x).differentiableAt.differentiableWithinAt)
    (fun x m => by rw [(d x).deriv]; exact lo_v X ⟨a.1, interior_subset (s := Set.Icc _ _) m⟩ 6) r a.2 s b.2 l
lemma slope2 (a : In i r) (b : In j s) (l : r ≤ s) (o : i ≤ j) : tau i j * (s-r) ≤ gg s - gg r := by
  dsimp only [tau]; by_cases e : i = j
  --> e : i = j
  --> ⊢ (if i = j then lo 6 i else (if j ≤ i + 1 then lo 6 i else (gv j 0 - gv i 1) / (kn j - kn (i + 1))) - max 0 ((if j ≤ i + 1 then lo 6 i else (gv j 0 - gv i 1) / (kn j - kn (i + 1))) - lo 6 i) * (kn (i + 1) - kn i) / (kn j - kn i) - max 0 ((if j ≤ i + 1 then lo 6 i else (gv j 0 - gv i 1) / (kn j - kn (i + 1))) - lo 6 j) * (kn (j + 1) - kn j) / (kn (j + 1) - kn (i + 1))) * (s - r) ≤ gg s - gg r
  · rw [if_pos e]; /-> ⊢ lo 6 i * (s - r) ≤ gg s - gg r -/ exact slope1 X a (e ▸ b) l
  --> e : ¬i = j
  --> ⊢ (if i = j then lo 6 i else (if j ≤ i + 1 then lo 6 i else (gv j 0 - gv i 1) / (kn j - kn (i + 1))) - max 0 ((if j ≤ i + 1 then lo 6 i else (gv j 0 - gv i 1) / (kn j - kn (i + 1))) - lo 6 i) * (kn (i + 1) - kn i) / (kn j - kn i) - max 0 ((if j ≤ i + 1 then lo 6 i else (gv j 0 - gv i 1) / (kn j - kn (i + 1))) - lo 6 j) * (kn (j + 1) - kn j) / (kn (j + 1) - kn (i + 1))) * (s - r) ≤ gg s - gg r
  rw [if_neg e]
  --> ⊢ (… - …) * (s - r) ≤ gg s - gg r
  have m : (if j ≤ i+1 then lo 6 i else (gv j 0 - gv i 1)/(kn j - kn (i+1))) * (kn j - kn (i+1)) = gg (kn j) - gg (kn (i+1)) := by
    split_ifs with p
    --> p : j ≤ i + 1  ⊢ lo 6 i * (kn j - kn (i + 1)) = gg (kn j) - gg (kn (i + 1))
    · simp [show j = i+1 by omega]
    --> p : ¬j ≤ i + 1
    --> ⊢ (gv j 0 - gv i 1) / (kn j - kn (i + 1)) * (kn j - kn (i + 1)) = gg (kn j) - gg (kn (i + 1))
    · rw [div_mul_cancel₀ _ (sub_pos.2 (kn_lt X (by omega) b.1.le)).ne']
      --> ⊢ gv j 0 - gv i 1 = gg (kn j) - gg (kn (i + 1))
      exact congrArg₂ _ (pv_val X (in_l X b.1) 5 (by omega)) (pv_val X (in_u X a.1) 5 (by omega))
  generalize (if j ≤ i+1 then lo 6 i else (gv j 0 - gv i 1)/(kn j - kn (i+1))) = σ at *
  --> σ : ℝ;  m : σ * (kn j - kn (i + 1)) = gg (kn j) - gg (kn (i + 1))
  --> ⊢ (σ - max 0 (σ - lo 6 i) * (kn (i + 1) - kn i) / (kn j - kn i) - max 0 (σ - lo 6 j) * (kn (j + 1) - kn j) / (kn (j + 1) - kn (i + 1))) * (s - r) ≤ gg s - gg r
  have k (p : ℝ) {x h g : ℝ} (x0 : 0 ≤ x) (xh : x ≤ h) (hg : h ≤ g) (g0 : 0 < g) (q : g-h+x ≤ s-r) : p*x ≤ max 0 p * h/g * (s-r) := by
    rw [mul_div_assoc, mul_assoc]; refine mul_le_mul (le_max_right _ _) ?_ x0 (le_max_left _ _)
    --> ⊢ x ≤ h / g * (s - r)
    rw [div_mul_eq_mul_div, le_div_iff₀ g0]; /-> ⊢ x * g ≤ h * (s - r) -/ nlinarith
  have s1 := slope1 X a (in_u X a.1) a.2.2; have s2 := slope1 X (in_l X b.1) b b.2.1
  --> s1 : lo 6 i * (kn (i + 1) - r) ≤ gg (kn (i + 1)) - gg r;  s2 : lo 6 j * (s - kn j) ≤ gg s - gg (kn j)
  obtain ⟨a,a1,a2⟩ := a; obtain ⟨b,b1,b2⟩ := b
  --> a : i < n;  a1 : kn i ≤ r;  a2 : r ≤ kn (i + 1);  b : j < n;  b1 : kn j ≤ s;  b2 : s ≤ kn (j + 1)
  have := kn_le X (i := i+1) (by omega) b.le; have := kn_lt X (lt_add_one i) a; have := kn_lt X (lt_add_one j) b
  --> this✝¹ : kn (i + 1) ≤ kn j;  this✝ : kn i < kn (i + 1);  this : kn j < kn (j + 1)
  linarith [@k (σ - lo 6 i) (kn (i+1) - r) (kn (i+1) - kn i) (kn j - kn i) (by linarith) (by linarith) (by linarith) (by linarith) (by linarith),
    @k (σ - lo 6 j) (s - kn j) (kn (j+1) - kn j) (kn (j+1) - kn (i+1)) (by linarith) (by linarith) (by linarith) (by linarith) (by linarith)]
lemma pA_b (a : In i r) (b : In j s) (l : r ≤ s) (o : i ≤ j) : pA i j * (s-r) ≤ (Fe (r^2) + Fe (s^2)) * (s-r) + (gg s - gg r) := by
  have := mul_le_mul_of_nonneg_right (add_le_add (lo_v X a 3) (lo_v X b 3)) (sub_nonneg.2 l)
  --> this : (lo 3 i + lo 3 j) * (s - r) ≤ (val r 3 + val s 3) * (s - r)
  simp only [W.val, pA, Fe] at *; /-> this : (lo 3 i + lo 3 j) * (s - r) ≤ (Sd 1 0 (r ^ 2) + Sd 1 0 (s ^ 2)) * (s - r)  ⊢ (lo 3 i + lo 3 j + 2e-6 + tau i j) * (s - r) ≤ (Sd 1 0 (r ^ 2) + 1e-6 + (Sd 1 0 (s ^ 2) + 1e-6)) * (s - r) + (gg s - gg r) -/ linarith [slope2 X a b l o]
lemma hl_b (a : In i r) : 0 ≤ hl i ∧ hl i ≤ hh r := by
  refine ⟨X.2.2.2.2.2.2.2.2.1 i a.1, ?_⟩
  --> ⊢ hl i ≤ hh r
  have r0 := (kn_nn X a.1.le).trans a.2.1
  --> r0 : 0 ≤ r
  have p := lo_v X a 1; have q := lo_v X a 7; have f := Fe_pos X r0; have := (X.2.2.1 i a.1).2
  --> p : lo 1 i ≤ val r 1;  q : lo 7 i ≤ val r 7;  f : 0 < Fe (r ^ 2);  this : 0 < lo 1 i + 25e-8
  simp only [W.val, hl, hh, Fe, gg] at *; split_ifs
  --> f : 0 < Sd 1 0 (r ^ 2) + 1e-6;  p : lo 1 i ≤ Sd 0 0 (r ^ 2) + Sd 1 0 (r ^ 2) / 2
  --> q : lo 7 i ≤ r * Sd 0 0 (r ^ 2) + 2 * r * Sd 1 0 (r ^ 2);  h✝ : i = 0
  --> ⊢ 0 ≤ r * Sd 0 0 (r ^ 2) + 2 * r * (Sd 1 0 (r ^ 2) + 1e-6)
  · nlinarith
  --> f : 0 < Sd 1 0 (r ^ 2) + 1e-6;  p : lo 1 i ≤ Sd 0 0 (r ^ 2) + Sd 1 0 (r ^ 2) / 2
  --> q : lo 7 i ≤ r * Sd 0 0 (r ^ 2) + 2 * r * Sd 1 0 (r ^ 2);  h✝ : ¬i = 0
  --> ⊢ lo 7 i + 2e-6 * kn i ≤ r * Sd 0 0 (r ^ 2) + 2 * r * (Sd 1 0 (r ^ 2) + 1e-6)
  · linarith [a.2.1]
lemma pair_b {c D : ℝ} (r0 : 0 < r) (l : r ≤ s) (hc : |c| ≤ 1) (D0 : 0 ≤ D) (hD : D^2 = r^2+s^2-2*r*s*c) :
    Kf r s c * D^3 ≤ ((Fe (r^2) + Fe (s^2)) * (s-r) + (gg s - gg r)) * (s-r) + (s * hh r + r * hh s) * (1-c) := by
  have P := X.2.2.2.2.2.2.2.2.2.1
  --> P : ∀ j < n, ∀ i < j + 1, 0 ≤ pA i j ∧ pair i j = 0
  have s0 := r0.trans_le l
  --> s0 : 0 < s
  have c1 := sub_nonneg.2 (abs_le.1 hc).2
  --> c1 : 0 ≤ 1 - c
  have l' := sub_nonneg.2 l
  --> l' : 0 ≤ s - r
  have out {x} (h : kn n ≤ x) : gg x = 0 ∧ Fe (x^2) = 0.000001 := by simp [gg, Fe, Sd_out X h]
  have h0 {x} (h : 0 < x) : 0 ≤ hh x := by
    rcases cover X h with o | ⟨t,a,b⟩
    --> o : kn n < x
    · rw [hh, (out o.le).1, (out o.le).2]; /-> ⊢ 0 ≤ 0 + 2 * x * 1e-6 -/ positivity
    --> t : ℕ;  a : t < 16 * n;  b : x ∈ Set.Ioc (node t) (node (t + 1))
    · exact (hl_b X (in_of X a b)).elim le_trans
  have hr := h0 r0; have hs := h0 s0; have fr := Fe_pos X r0.le
  --> hr : 0 ≤ hh r;  hs : 0 ≤ hh s;  fr : 0 < Fe (r ^ 2)
  rcases cover X s0 with o | ⟨u,ua,ub⟩
  --> o : kn n < s
  · rw [show Kf r s c = 0 by simp [Kf, ft, st_out X o], zero_mul, (out o.le).1, (out o.le).2]
    --> ⊢ 0 ≤ ((Fe (r ^ 2) + 1e-6) * (s - r) + (0 - gg r)) * (s - r) + (s * hh r + r * hh s) * (1 - c)
    refine add_nonneg (mul_nonneg ?_ l') (by positivity)
    --> ⊢ 0 ≤ (Fe (r ^ 2) + 1e-6) * (s - r) + (0 - gg r)
    rcases cover X r0 with o' | ⟨t,a,b⟩
    --> o' : kn n < r
    · rw [(out o'.le).1, sub_self]; /-> ⊢ 0 ≤ (Fe (r ^ 2) + 1e-6) * (s - r) + 0 -/ positivity
    --> t : ℕ;  a : t < 16 * n;  b : r ∈ Set.Ioc (node t) (node (t + 1))
    · have I := in_of X a b; have J := in_u X (i := n-1) (by omega)
      --> I : In (t / 16) r;  J : In (n - 1) (kn (n - 1 + 1))
      rw [show n-1+1 = n by omega] at J
      --> J : In (n - 1) (kn n)
      have q := I.2.2.trans (kn_le X I.1 le_rfl)
      --> q : r ≤ kn n
      have := (mul_nonneg (P _ J.1 (t/16) (by omega)).1 (sub_nonneg.2 q)).trans (pA_b X I J q (by omega))
      --> this : 0 ≤ (Fe (r ^ 2) + Fe (kn n ^ 2)) * (kn n - r) + (gg (kn n) - gg r)
      rw [(out le_rfl).1, (out le_rfl).2] at this; /-> this : 0 ≤ (Fe (r ^ 2) + 1e-6) * (kn n - r) + (0 - gg r) -/ linarith [mul_pos fr (sub_pos.2 o)]
  --> u : ℕ;  ua : u < 16 * n;  ub : s ∈ Set.Ioc (node u) (node (u + 1))
  have J := in_of X ua ub
  --> J : In (u / 16) s
  rcases cover X r0 with o | ⟨t,a,b⟩
  --> o : kn n < r
  · linarith [J.2.2.trans (kn_le X J.1 le_rfl)]
  --> t : ℕ;  a : t < 16 * n;  b : r ∈ Set.Ioc (node t) (node (t + 1))
  have I := in_of X a b
  --> I : In (t / 16) r
  have o : t/16 ≤ u/16 := by by_contra; /-> this : ¬t / 16 ≤ u / 16  ⊢ False -/ linarith [nd_le X (i := u+1) (by omega) a.le, b.1, ub.2]
  simp only [Kf, ft, st_in X a b, st_in X ua ub, ← kk.eq_1]
  --> ⊢ (∑ x ∈ range 4, kk (t / 16) (u / 16) x * Lg c x) * D ^ 3 ≤ …
  generalize t/16 = i at *; generalize u/16 = j at *
  --> i : ℕ;  I : In i r;  j : ℕ;  J : In j s;  o : i ≤ j  ⊢ (∑ x ∈ range 4, kk i j x * Lg c x) * D ^ 3 ≤ …
  obtain ⟨A0, p⟩ := P j J.1 i (by omega)
  --> A0 : 0 ≤ pA i j;  p : pair i j = 0
  obtain ⟨i0,i1⟩ := hl_b X I; obtain ⟨j0,j1⟩ := hl_b X J
  --> i0 : 0 ≤ hl i;  i1 : hl i ≤ hh r;  j0 : 0 ≤ hl j;  j1 : hl j ≤ hh s
  have A := mul_le_mul_of_nonneg_right (pA_b X I J l o) l'
  --> A : pA i j * (s - r) * (s - r) ≤ ((Fe (r ^ 2) + Fe (s ^ 2)) * (s - r) + (gg s - gg r)) * (s - r)
  obtain ⟨I,I1,I2⟩ := I; obtain ⟨J,J1,J2⟩ := J
  --> I : i < n;  I1 : kn i ≤ r;  I2 : r ≤ kn (i + 1);  J : j < n;  J1 : kn j ≤ s;  J2 : s ≤ kn (j + 1)
  have := kn_nn X I.le; have := kn_nn X J.le; have := kn_nn X (j := i+1) I; have := kn_nn X (j := j+1) J
  --> this✝² : 0 ≤ kn i;  this✝¹ : 0 ≤ kn j;  this✝ : 0 ≤ kn (i + 1);  this : 0 ≤ kn (j + 1)
  have Q := pbox_b (x := 1-c) (e := (s-r)^2) A0 (by positivity) (by positivity) c1 (sq_nonneg _) D0 (by
    --> ⊢ (if i = j then 0 else kn j - kn (i + 1)) ^ 2 ≤ (s - r) ^ 2
    split_ifs
    --> h✝ : i = j  ⊢ 0 ^ 2 ≤ (s - r) ^ 2
    · simp [sq_nonneg]
    --> h✝ : ¬i = j  ⊢ (kn j - kn (i + 1)) ^ 2 ≤ (s - r) ^ 2
    · exact pow_le_pow_left₀ (sub_nonneg.2 (kn_le X (by omega) J.le)) (by linarith) 2) (by gcongr)
    (le_trans (b := (s-r)^2 + 2*r*s*(1-c)) (by linarith) (by gcongr)) _ _ _ p (by simpa using hc)
  --> Q : (kk i j 0 + kk i j 1 + kk i j 2 + kk i j 3 + (1 - c) * (-kk i j 1 - 3 * kk i j 2 - 6 * kk i j 3 + (1 - c) * (1.5 * kk i j 2 + 7.5 * kk i j 3 + (1 - c) * (-2.5 * kk i j 3)))) * D ^ 3 ≤ pA i j * (s - r) ^ 2 + (kn j * hl i + kn i * hl j) * (1 - c)
  have B : (kn j * hl i + kn i * hl j) * (1-c) ≤ (s * hh r + r * hh s) * (1-c) := by gcongr
  simp only [sum_range_succ, sum_range_zero, Lg]; /-> ⊢ (0 + kk i j 0 * 1 + kk i j 1 * c + kk i j 2 * ((3 * c ^ 2 - 1) / 2) + kk i j 3 * ((5 * c ^ 3 - 3 * c) / 2)) * D ^ 3 ≤ … -/ linarith
lemma ext_b {y : Space} (h : y ≠ 0) : ∑ k ∈ range 10, nZ k * (Sd 1 0 (‖y‖^2) * (1/‖y - nP k‖) + Sd 0 0 (‖y‖^2) * (inner ℝ y (y - nP k)/‖y - nP k‖^3)) ≤ st (fun t => Ub (t/16)) ‖y‖ := by
  rcases cover X (norm_pos_iff.2 h) with o | ⟨t,a,b⟩
  --> o : kn n < ‖y‖
  · simp [Sd_out X o.le, st_out X o]
  --> t : ℕ;  a : t < 16 * n;  b : ‖y‖ ∈ Set.Ioc (node t) (node (t + 1))
  have I := in_of X a b
  --> I : In (t / 16) ‖y‖
  rw [st_in X a b]; generalize t/16 = i at *
  --> i : ℕ;  I : In i ‖y‖
  --> ⊢ ∑ k ∈ range 10, nZ k * (Sd 1 0 (‖y‖ ^ 2) * (1 / ‖y - nP k‖) + Sd 0 0 (‖y‖ ^ 2) * (inner ℝ y (y - nP k) / ‖y - nP k‖ ^ 3)) ≤ Ub i
  have far k (m : k < 10) : 0.001 ≤ ‖y - nP k‖ := by
    linarith [(X.2.2.2.2.2.2.1 k m).trans_eq (nrm_e (nP k)), norm_sub_norm_le (nP k) y, norm_sub_rev y (nP k), I.2.2.trans (kn_le X I.1 le_rfl)]
  have c k : |y k - 0| ≤ kn (i+1) := by simpa using (PiLp.norm_apply_le y k).trans I.2.2
  refine le_trans (sum_le_sum fun k m => mul_le_mul_of_nonneg_left ?_ (nZ_nn k)) (ubox_b I far _ _ _ _ _ (X.2.2.2.2.2.2.2.1 i I.1) (c 0) (c 1) (c 2))
  --> k : ℕ;  m : k ∈ range 10
  --> ⊢ Sd 1 0 (‖y‖ ^ 2) * (1 / ‖y - nP k‖) + … ≤ hi 8 i * (1 / ‖y - nP k‖) + be i k * (1 / ‖y - nP k‖) ^ 3
  have p : 0 < ‖y - nP k‖ := by linarith [far k (mem_range.1 m)]
  have B : val ‖y‖ 4 * ((‖y‖^2 - ‖nP k‖^2)/2) ≤ be i k := by
    dsimp only [be]; rw [show nrm (nX k) (nY k) (nW k) = _ from nrm_e (nP k)]
    --> ⊢ … ≤ max (max (lo 4 i * ((kn i ^ 2 - ‖nP k‖ ^ 2) / 2)) (lo 4 i * ((kn (i + 1) ^ 2 - ‖nP k‖ ^ 2) / 2))) (max (hi 4 i * ((kn i ^ 2 - ‖nP k‖ ^ 2) / 2)) (hi 4 i * ((kn (i + 1) ^ 2 - ‖nP k‖ ^ 2) / 2)))
    rw [max_max_max_comm]
    --> ⊢ … ≤ max (max … …) (max (lo 4 i * ((kn (i + 1) ^ 2 - ‖nP k‖ ^ 2) / 2)) …)
    have q a := mx a (lo_v X I 4) (hi_v X I 4)
    --> q : ∀ (a : ℝ), a * val ‖y‖ 4 ≤ max (a * lo 4 i) (a * hi 4 i)
    have := kn_nn X I.1.le; have := I.2.1; have := I.2.2
    --> this✝¹ : 0 ≤ kn i;  this✝ : kn i ≤ ‖y‖;  this : ‖y‖ ≤ kn (i + 1)
    refine (mx (l := (kn i^2 - ‖nP k‖^2)/2) (u := (kn (i+1)^2 - ‖nP k‖^2)/2) _ (by gcongr) (by gcongr)).trans (max_le_max ?_ ?_) <;> simp only [mul_comm _ (_/(2:ℝ))] <;> exact q _
  refine le_trans (le_of_eq ?_) (add_le_add (mul_le_mul_of_nonneg_right (hi_v X I 8) (by positivity)) (mul_le_mul_of_nonneg_right B (by positivity)))
  --> ⊢ … = val ‖y‖ 8 * (1 / ‖y - nP k‖) + val ‖y‖ 4 * ((‖y‖ ^ 2 - ‖nP k‖ ^ 2) / 2) * (1 / ‖y - nP k‖) ^ 3
  rw [show inner ℝ y (y - nP k) = (‖y‖^2 - ‖nP k‖^2 + ‖y - nP k‖^2)/2 by rw [norm_sub_sq_real, inner_sub_right, real_inner_self_eq_norm_sq]; /-> ⊢ ‖y‖ ^ 2 - inner ℝ y (nP k) = (‖y‖ ^ 2 - ‖nP k‖ ^ 2 + (‖y‖ ^ 2 - 2 * inner ℝ y (nP k) + ‖nP k‖ ^ 2)) / 2 -/ ring]
  --> ⊢ Sd 1 0 (‖y‖ ^ 2) * (1 / ‖y - nP k‖) + Sd 0 0 (‖y‖ ^ 2) * ((‖y‖ ^ 2 - ‖nP k‖ ^ 2 + ‖y - nP k‖ ^ 2) / 2 / ‖y - nP k‖ ^ 3) = …
  simp only [W.val]; field_simp; /-> ⊢ Sd 1 0 (‖y‖ ^ 2) * ‖y - nP k‖ ^ 2 * 2 + Sd 0 0 (‖y‖ ^ 2) * … = ‖y - nP k‖ ^ 2 * (Sd 1 0 (‖y‖ ^ 2) * 2 + Sd 0 0 (‖y‖ ^ 2)) + Sd 0 0 (‖y‖ ^ 2) * (‖y‖ ^ 2 - ‖nP k‖ ^ 2) -/ ring
end
end
section

section
open Numerics Finset Real
variable (X : Facts) {t : ℕ} {r : ℝ}
def vc (m : ℕ → ℝ) (u : ℝ) (a : ℕ) := if a < 6 then m a else u
def Qd (t : ℕ) (x y : ℕ → ℝ) := ∑ a ∈ range 7, ∑ b ∈ range 7, PP t a b * (x a * y b)
lemma Qd_d (t) {z : ℝ → ℕ → ℝ} {y : ℕ → ℝ} (d : ∀ a, HasDerivAt (z · a) (y a) r) : HasDerivAt (fun r => Qd t (z r) (z r)) (2 * Qd t (z r) y) r :=
  (HasDerivAt.fun_sum fun a _ => HasDerivAt.fun_sum fun b _ => ((d a).fun_mul (d b)).const_mul (PP t a b)).congr_deriv (by simp [Qd, sum_range_succ, PP]; ring)
lemma MM_b {e} (h : psd 8 fun a b => MM t e a b) (m u a) :
    (Qd (t+1) (vc m u) (vc m u) - Qd t (vc m u) (vc m u))/(node (t+1) - node t) + 2 * Qd e (vc m u) (vc (fun k => ff t k * u) a) ≤ AA t * a^2 + DD t * u^2 := by
  have := h fun k => if k = 7 then a else vc m u k
  --> this : 0 ≤ ∑ i ∈ range 8, ∑ j ∈ range 8, (if i = 7 then a else vc m u i) * (fun a b => MM t e a b) i j * if j = 7 then a else vc m u j
  simp only [MM, div_eq_mul_inv] at this ⊢
  --> this : 0 ≤ ∑ x ∈ range 8, ∑ x_1 ∈ range 8, ((if x = 7 then a else vc m u x) * if x = 7 then if x_1 = 7 then AA t else 0 else if x_1 = 7 then -2 * PP e x 6 else (if x_1 = 6 then (if x = 6 then DD t else 0) - 2 * ∑ k ∈ range 6, PP e x k * ff t k else 0) - (PP (t + 1) x x_1 - PP t x x_1) * (node (t + 1) - node t)⁻¹) * if x_1 = 7 then a else vc m u x_1
  --> ⊢ … * (node (t + 1) - node t)⁻¹ + … ≤ AA t * a ^ 2 + DD t * u ^ 2
  generalize (node (t+1) - node t)⁻¹ = w at *
  --> w : ℝ
  --> this : 0 ≤ ∑ x ∈ range 8, ∑ x_1 ∈ range 8, ((if x = 7 then a else vc m u x) * if x = 7 then if x_1 = 7 then AA t else 0 else if x_1 = 7 then -2 * PP e x 6 else … - (PP (t + 1) x x_1 - PP t x x_1) * w) * if x_1 = 7 then a else vc m u x_1
  --> ⊢ … * w + … ≤ AA t * a ^ 2 + DD t * u ^ 2
  simp [Qd, sum_range_succ, vc] at this ⊢; linarith
def f0 (k t : ℕ) := if t = 0 then 0 else ff t k
def sv (r : ℝ) := if r < 0.0000571 then 8/r - 8*(3*0.0000571^2 - r^2)/(2*0.0000571^3) else 0
lemma sv_e (h : 0 < r) : sv r = 8*r * max 0 (1 - r/0.0000571)^2 * (1 + r/0.0001142)/r^2 := by
  unfold sv; split_ifs with p
  --> p : r < 571e-7  ⊢ 8 / r - 8 * (3 * 571e-7 ^ 2 - r ^ 2) / (2 * 571e-7 ^ 3) = …
  · rw [max_eq_right (sub_nonneg.2 ((div_le_one (by norm_num)).2 p.le))]; field_simp; /-> ⊢ (571e-7 ^ 3 * 2 - r * (3 * 571e-7 ^ 2 - r ^ 2)) * 1142e-7 = 571e-7 * 2 * (571e-7 - r) ^ 2 * (1142e-7 + r) -/ ring
  --> p : ¬r < 571e-7  ⊢ 0 = 8 * r * max 0 (1 - r / 571e-7) ^ 2 * (1 + r / 1142e-7) / r ^ 2
  · rw [max_eq_left (sub_nonpos.2 ((one_le_div (by norm_num)).2 (not_lt.1 p)))]; /-> ⊢ 0 = 8 * r * 0 ^ 2 * (1 + r / 1142e-7) / r ^ 2 -/ simp
def bf (r : ℝ) := Sd 0 0 (r^2) + Sd 1 0 (r^2)/2 + 0.00000025
def dF (r : ℝ) := d0 (r^2) - 8*(Sd 0 0 (r^2) + Sd 1 0 (r^2)) * (1/r) + 0.00000003125 * (1/r)^2 + (st (fun t => QQ (t/16) - mu) r + mu) - cc * sv r
def Hf (f : Space → ℝ) (y : Space) := bf ‖y‖ * ∑ k, fderiv ℝ f y (e3 k)^2 + 2 * Sd 0 1 (‖y‖^2) * fderiv ℝ f y y^2 + dF ‖y‖ * f y^2
def wk (k : ℕ) (y : Space) := st (f0 k) ‖y‖/‖y‖^2
lemma nom (h : 0 < r) (q) : ‖r • om q‖ = r := by simp [norm_smul, om_n, h.le]
include X
lemma st_int (g : ℕ → ℝ) {u : ℝ → ℝ} (c : Continuous u) : IntegrableOn (fun r => st g r * u r) (Set.Ioi 0) ∧ ∫ r in Set.Ioi 0, st g r * u r = ∑ t ∈ range (16*n), g t * ∫ r in node t..node (t+1), u r := by
  simp only [st, sum_mul, ← Set.indicator_mul_left _ _ u]
  --> ⊢ IntegrableOn (fun r => ∑ x ∈ range (16 * n), (Set.Ioc (node x) (node (x + 1))).indicator (fun j => g x * u j) r) (Set.Ioi 0) volume ∧ ∫ (r : ℝ) in Set.Ioi 0, ∑ x ∈ range (16 * n), (Set.Ioc (node x) (node (x + 1))).indicator (fun j => g x * u j) r = …
  have I t (_ : t ∈ range (16*n)) : IntegrableOn ((Set.Ioc (node t) (node (t+1))).indicator fun r => g t * u r) (Set.Ioi 0) := ((continuous_const.mul c).integrableOn_Ioc.integrable_indicator measurableSet_Ioc).integrableOn
  refine ⟨integrable_finset_sum _ I, (integral_finset_sum _ I).trans (sum_congr rfl fun t m => ?_)⟩
  --> t : ℕ;  m : t ∈ range (16 * n)
  --> ⊢ ∫ (a : ℝ) in Set.Ioi 0, (Set.Ioc (node t) (node (t + 1))).indicator (fun r => g t * u r) a = …
  rw [setIntegral_indicator measurableSet_Ioc, Set.inter_eq_right.2 (show Set.Ioc (node t) (node (t+1)) ⊆ Set.Ioi 0 from fun x h => (nd_nn X (mem_range.1 m).le).trans_lt h.1), integral_const_mul, intervalIntegral.integral_of_le (X.2.1 t (mem_range.1 m)).le]
lemma ricc {u a v c τ J : ℝ → ℝ} (du : ∀ r, HasDerivAt u (a r) r) (dv : ∀ r, HasDerivAt v (2 * c r) r) (ps : ∀ r x y, 0 ≤ x^2 * v r + 2*x*y * c r + y^2 * τ r) (iJ : IntegrableOn J (Set.Ioi 0))
    (J0 : ∀ r ∈ Set.Ioc (node 0) (node 1), 0 ≤ J r)
    (hJ : ∀ t < 16*n, 0 ≤ BB t → ∀ r ∈ Set.Ioc (node t) (node (t+1)), AA t * (a r^2 + τ r) + DD t * (u r^2 + v r) + 2 * BB t * v r ≤ J r) :
    0 ≤ (∫ r in Set.Ioc 0 (kn n), J r) + ∑ k ∈ range 6, (∫ r in Set.Ioi 0, st (f0 k) r * u r)^2 := by
  have cu := continuous_iff_continuousAt.2 fun x => (du x).continuousAt
  --> cu : Continuous u
  obtain ⟨-, -, P0, p0, pn⟩ := X.2.2.2.1
  --> P0 : PP 1 6 6 ≤ 0;  p0 : p1 1 ≤ 0;  pn : 0 ≤ p1 (16 * n)
  have v0 r : 0 ≤ v r := by simpa using ps r 1 0
  let m t k := ∑ j ∈ range t, f0 k j * ∫ r in node j..node (j+1), u r
  have key t (h : 1 ≤ t) (l : t ≤ 16*n) : Qd t (vc (m t) (u (node t))) (vc (m t) (u (node t))) + p1 t * v (node t) ≤ ∫ r in 0..node t, J r := by
    induction t, h using Nat.le_induction with
    | base =>
      --> l : 1 ≤ 16 * n
      --> ⊢ Qd 1 (vc (m 1) (u (node 1))) (vc (m 1) (u (node 1))) + p1 1 * v (node 1) ≤ ∫ (r : ℝ) in 0..node 1, J r
      rw [intervalIntegral.integral_of_le (nd_nn X l)]; rw [X.1.2.1] at J0
      --> J0 : ∀ r ∈ Set.Ioc 0 (node 1), 0 ≤ J r  ⊢ … ≤ ∫ (x : ℝ) in Set.Ioc 0 (node 1), J x ∂volume
      refine le_trans ?_ (setIntegral_nonneg measurableSet_Ioc J0)
      --> ⊢ Qd 1 (vc (m 1) (u (node 1))) (vc (m 1) (u (node 1))) + p1 1 * v (node 1) ≤ 0
      simp [Qd, sum_range_succ, vc, m, f0]; /-> ⊢ PP 1 6 6 * (u (node 1) * u (node 1)) + p1 1 * v (node 1) ≤ 0 -/ nlinarith [v0 (node 1), mul_self_nonneg (u (node 1))]
    | succ t h ih =>
      --> ih : t ≤ 16 * n → Qd t (vc (m t) (u (node t))) (vc (m t) (u (node t))) + p1 t * v (node t) ≤ ∫ (r : ℝ) in 0..node t, J r
      --> l : t + 1 ≤ 16 * n
      --> ⊢ Qd (t + 1) (vc (m (t + 1)) (u (node (t + 1)))) (vc (m (t + 1)) (u (node (t + 1)))) + p1 (t + 1) * v (node (t + 1)) ≤ ∫ (r : ℝ) in 0..node (t + 1), J r
      have F := X.2.2.2.2.2.1 (t-1) (by omega)
      --> F : ∀ e < 2, 0 < AA (t - 1 + 1) ∧ 0 ≤ BB (t - 1 + 1) ∧ p1 (t - 1 + 1 + e) ^ 2 ≤ AA (t - 1 + 1) * (DD (t - 1 + 1) + 2 * BB (t - 1 + 1) - (p1 (t - 1 + 2) - p1 (t - 1 + 1)) / (node (t - 1 + 2) - node (t - 1 + 1))) ∧ psd 8 fun a b => MM (t - 1 + 1) (t - 1 + 1 + e) a b
      rw [show t-1+2 = t+1 by omega, show t-1+1 = t by omega] at F
      --> F : ∀ e < 2, 0 < AA t ∧ 0 ≤ BB t ∧ p1 (t + e) ^ 2 ≤ AA t * (DD t + 2 * BB t - (p1 (t + 1) - p1 t) / (node (t + 1) - node t)) ∧ psd 8 fun a b => MM t (t + e) a b
      obtain ⟨A0, B0, q0, M0⟩ := F 0 (by omega); obtain ⟨-, -, q1, M1⟩ := F 1 (by omega)
      --> A0 : 0 < AA t;  B0 : 0 ≤ BB t
      --> q0 : p1 (t + 0) ^ 2 ≤ AA t * (DD t + 2 * BB t - (p1 (t + 1) - p1 t) / (node (t + 1) - node t))
      --> M0 : psd 8 fun a b => MM t (t + 0) a b
      --> q1 : p1 (t + 1) ^ 2 ≤ AA t * (DD t + 2 * BB t - (p1 (t + 1) - p1 t) / (node (t + 1) - node t))
      --> M1 : psd 8 fun a b => MM t (t + 1) a b
      rw [add_zero] at q0 M0
      --> q0 : p1 t ^ 2 ≤ AA t * (DD t + 2 * BB t - (p1 (t + 1) - p1 t) / (node (t + 1) - node t))
      --> M0 : psd 8 fun a b => MM t t a b
      have lt := X.2.1 t l; have h0 := sub_pos.2 lt
      --> lt : node t < node (t + 1);  h0 : 0 < node (t + 1) - node t
      have l0 : 0 < node t := X.1.2.1 ▸ nd_lt X h (by omega)
      let z r := vc (fun k => m t k + ff t k * ∫ s in node t..r, u s) (u r)
      have dz r k : HasDerivAt (z · k) (vc (fun k => ff t k * u r) (a r) k) r := by
        simp only [z, vc]; split_ifs
        --> h✝ : k < 6  ⊢ HasDerivAt (fun x => m t k + ff t k * ∫ (s : ℝ) in node t..x, u s) (ff t k * u r) r
        · exact ((cu.integral_hasStrictDerivAt _ r).hasDerivAt.const_mul _).const_add _
        --> h✝ : ¬k < 6  ⊢ HasDerivAt (fun x => u x) (a r) r
        · exact du r
      have dE e r := (Qd_d e (dz r)).fun_add ((dv r).const_mul (p1 e))
      --> dE : ∀ (e : ℕ) (r : ℝ), HasDerivAt (fun i => Qd e (z i) (z i) + p1 e * v i) (2 * Qd e (z r) (vc (fun k => ff t k * u r) (a r)) + p1 e * (2 * c r)) r
      have d r := (dE t r).fun_add ((((hasDerivAt_id' r).sub_const (node t)).div_const (node (t+1) - node t)).fun_mul ((dE (t+1) r).fun_sub (dE t r)))
      have I : IntegrableOn J (Set.Icc (node t) (node (t+1))) := iJ.mono_set fun x m => l0.trans_le m.1
      have := intervalIntegral.sub_le_integral_of_hasDeriv_right_of_le lt.le (fun r _ => (d r).continuousAt.continuousWithinAt) (fun r _ => (d r).hasDerivWithinAt) I fun r hr => by
        --> r : ℝ;  hr : r ∈ Set.Ioo (node t) (node (t + 1))
        --> ⊢ 2 * Qd t (z r) (vc (fun k => ff t k * u r) (a r)) + p1 t * (2 * c r) + (1 / (node (t + 1) - node t) * (Qd (t + 1) (z r) (z r) + p1 (t + 1) * v r - (Qd t (z r) (z r) + p1 t * v r)) + (r - node t) / (node (t + 1) - node t) * (2 * Qd (t + 1) (z r) (vc (fun k => ff t k * u r) (a r)) + p1 (t + 1) * (2 * c r) - (2 * Qd t (z r) (vc (fun k => ff t k * u r) (a r)) + p1 t * (2 * c r)))) ≤ J r
        have k {p K : ℝ} (h : p^2 ≤ AA t * K) : 2*p*c r ≤ AA t * τ r + K * v r := le_of_mul_le_mul_left (by linarith [ps r p (-AA t), mul_le_mul_of_nonneg_right h (v0 r)]) A0
        have w0 : 0 ≤ (r - node t)/(node (t+1) - node t) := div_nonneg (by linarith [hr.1]) h0.le
        have w1 : 0 ≤ 1 - (r - node t)/(node (t+1) - node t) := sub_nonneg.2 ((div_le_one h0).2 (by linarith [hr.2]))
        have a0 := mul_le_mul_of_nonneg_left (add_le_add (MM_b M0 (fun k => m t k + ff t k * ∫ s in node t..r, u s) (u r) (a r)) (k q0)) w1
        have a1 := mul_le_mul_of_nonneg_left (add_le_add (MM_b M1 (fun k => m t k + ff t k * ∫ s in node t..r, u s) (u r) (a r)) (k q1)) w0
        have := hJ t l B0 r ⟨hr.1, hr.2.le⟩
        --> this : AA t * (a r ^ 2 + τ r) + DD t * (u r ^ 2 + v r) + 2 * BB t * v r ≤ J r
        simp only [z, div_eq_mul_inv] at a0 a1 ⊢; linarith
      have e0 : z (node t) = vc (m t) (u (node t)) := by simp [z]
      have e1 : z (node (t+1)) = vc (m (t+1)) (u (node (t+1))) := by simp only [z, m, sum_range_succ, f0, if_neg (show t ≠ 0 by omega)]
      rw [e0, e1, div_self h0.ne', sub_self, zero_div] at this
      rw [← intervalIntegral.integral_add_adjacent_intervals ((intervalIntegrable_iff_integrableOn_Ioc_of_le l0.le).2 (iJ.mono_set fun _ m => m.1)) ((intervalIntegrable_iff_integrableOn_Icc_of_le lt.le).2 I)]
      --> ⊢ … ≤ (∫ (x : ℝ) in 0..node t, J x) + ∫ (x : ℝ) in node t..node (t + 1), J x
      linarith [ih (by omega)]
  have K := key (16*n) (by have := X.1.1; omega) le_rfl
  --> K : Qd (16 * n) (vc (m (16 * n)) (u (node (16 * n)))) (vc (m (16 * n)) (u (node (16 * n)))) + p1 (16 * n) * v (node (16 * n)) ≤ ∫ (r : ℝ) in 0..node (16 * n), J r
  have E m u : 0 ≤ Qd (16*n) (vc m u) (vc m u) + ∑ k ∈ range 6, m k^2 := by
    have := X.2.2.2.2.1 (vc m u)
    simp [Qd, sum_range_succ, vc] at this ⊢; linarith
  rw [intervalIntegral.integral_of_le (nd_nn X le_rfl)] at K
  --> K : … ≤ ∫ (x : ℝ) in Set.Ioc 0 (node (16 * n)), J x ∂volume
  simp only [(st_int X _ cu).2, kn]
  --> ⊢ 0 ≤ (∫ (r : ℝ) in Set.Ioc 0 (node (16 * n)), J r) + ∑ x ∈ range 6, (∑ t ∈ range (16 * n), f0 x t * ∫ (r : ℝ) in node t..node (t + 1), u r) ^ 2
  linarith [E (m (16*n)) (u (node (16*n))), mul_nonneg pn (v0 (node (16*n)))]
lemma coef (h : t < 16*n) (m : r ∈ Set.Ioc (node t) (node (t+1))) : AA t ≤ r^2 * (bf r + 2*r^2*Sd 0 1 (r^2)) ∧ BB t ≤ bf r ∧ DD t ≤ r^2 * dF r := by
  have P k (e : k < 9) := (plo_b k (t/16) m.1.le m.2).1.trans_eq (pv_val X (in_of X h m) k e)
  --> P : ∀ k < 9, plo k (t / 16) (node t) (node (t + 1)) ≤ val r k
  have a := P 0 (by omega); have b := P 1 (by omega); have d := P 2 (by omega)
  --> a : plo 0 (t / 16) (node t) (node (t + 1)) ≤ val r 0
  --> b : plo 1 (t / 16) (node t) (node (t + 1)) ≤ val r 1
  --> d : plo 2 (t / 16) (node t) (node (t + 1)) ≤ val r 2
  simp only [W.val] at a b d
  --> a : … ≤ r ^ 2 * (Sd 0 0 (r ^ 2) + 2 * r ^ 2 * Sd 0 1 (r ^ 2) + Sd 1 0 (r ^ 2) / 2)
  --> b : plo 1 (t / 16) (node t) (node (t + 1)) ≤ Sd 0 0 (r ^ 2) + Sd 1 0 (r ^ 2) / 2
  --> d : plo 2 (t / 16) (node t) (node (t + 1)) ≤ r ^ 2 * d0 (r ^ 2) - 8 * r * (Sd 0 0 (r ^ 2) + Sd 1 0 (r ^ 2))
  have l0 := nd_nn X h.le; have r0 := l0.trans_lt m.1; have l := m.1.le; have u := m.2; have u0 := r0.trans_le u
  --> l0 : 0 ≤ node t;  r0 : 0 < r;  l : node t ≤ r;  u : r ≤ node (t + 1);  u0 : 0 < node (t + 1)
  have l2 : node t^2 ≤ r^2 := by gcongr
  refine ⟨by unfold AA bf; linarith, by unfold BB bf; linarith, ?_⟩
  --> ⊢ DD t ≤ r ^ 2 * dF r
  have q := mn (QQ (t/16)) l2 (pow_le_pow_left₀ r0.le u 2)
  --> q : min (QQ (t / 16) * node t ^ 2) (QQ (t / 16) * node (t + 1) ^ 2) ≤ QQ (t / 16) * r ^ 2
  have s : r^2 * sv r ≤ 8*node (t+1) * max 0 (1 - node t/0.0000571)^2 * (1 + node (t+1)/0.0001142) := by
    rw [sv_e r0, mul_div_cancel₀ _ (by positivity)]; /-> ⊢ 8 * r * max 0 (1 - r / 571e-7) ^ 2 * (1 + r / 1142e-7) ≤ … -/ gcongr
  have e : r^2 * dF r = r^2 * d0 (r^2) - 8*r*(Sd 0 0 (r^2) + Sd 1 0 (r^2)) + 0.00000003125 + QQ (t/16) * r^2 - cc * (r^2 * sv r) := by rw [dF, st_in X h m]; field_simp; /-> ⊢ r * (r * d0 (r ^ 2) - 8 * (Sd 0 0 (r ^ 2) + Sd 1 0 (r ^ 2))) + 3125e-11 + r ^ 2 * (QQ (t / 16) - mu + mu) - r ^ 2 * cc * sv r = r * (r * d0 (r ^ 2) - 8 * (Sd 0 0 (r ^ 2) + Sd 1 0 (r ^ 2))) + 3125e-11 + r ^ 2 * QQ (t / 16) - r ^ 2 * cc * sv r -/ ring
  dsimp only [DD]; /-> ⊢ plo 2 (t / 16) (node t) (node (t + 1)) + 3125e-11 + min (QQ (t / 16) * node t ^ 2) (QQ (t / 16) * node (t + 1) ^ 2) - cc * (8 * node (t + 1) * max 0 (1 - node t / 571e-7) ^ 2 * (1 + node (t + 1) / 1142e-7)) ≤ r ^ 2 * dF r -/ linarith [mul_le_mul_of_nonneg_left s X.1.2.2.2.le]
lemma oneb {f : Space → ℝ} (c : ContDiff ℝ 1 f) (I : Integrable (Hf f)) (iw : ∀ k, Integrable fun y => wk k y * f y) :
    0 ≤ (∫ y, Hf f y) + (4*π)⁻¹ * ∑ k ∈ range 6, (∫ y, wk k y * f y)^2 := by
  have c0 := c.continuous; have c1 := c.continuous_fderiv (by simp)
  --> c0 : Continuous f;  c1 : Continuous (fderiv ℝ f)
  have d (r : ℝ) q : HasDerivAt (fun r : ℝ => f (r • om q)) (fderiv ℝ f (r • om q) (om q)) r :=
    ((c.differentiable_one _).hasFDerivAt.comp_hasDerivAt r ((hasDerivAt_id' r).smul_const (om q))).congr_deriv (by simp)
  have e {r} (h : 0 < r) : Sp.a (fun q => Hf f (r • om q)) = bf r * Sp.a (fun q => ∑ k, fderiv ℝ f (r • om q) (e3 k)^2) + 2 * Sd 0 1 (r^2) * (r^2 * Sp.a fun q => fderiv ℝ f (r • om q) (om q)^2) + dF r * Sp.a fun q => f (r • om q)^2 := by
    simp only [Hf, nom h, map_smul, smul_eq_mul, mul_pow]
    --> ⊢ (Sp.a fun q => bf r * … + 2 * Sd 0 1 (r ^ 2) * (r ^ 2 * (fderiv ℝ f (r • om q)) (om q) ^ 2) + dF r * f (r • om q) ^ 2) = (bf r * Sp.a fun q => ∑ k, (fderiv ℝ f (r • om q)) (e3 k) ^ 2) + … + …
    rw [Sp.add (by fun_prop) (by fun_prop), Sp.add (by fun_prop) (by fun_prop)]; /-> ⊢ (((Sp.a fun q => …) + Sp.a fun q => …) + Sp.a fun q => dF r * f (r • om q) ^ 2) = … -/ simp only [Sp.sm]
  have nn {g : ℝ × ℝ → ℝ} (h : ∀ q, 0 ≤ g q) : 0 ≤ Sp.a g := setIntegral_nonneg Sp.k.measurableSet fun q m => mul_nonneg (Sp.nn q m) (h q)
  have n1 (r : ℝ) := nn fun q => sq_nonneg (f (r • om q))
  --> n1 : ∀ (r : ℝ), 0 ≤ Sp.a fun q => f (r • om q) ^ 2
  have n2 (r : ℝ) := nn fun q => sq_nonneg (fderiv ℝ f (r • om q) (om q))
  --> n2 : ∀ (r : ℝ), 0 ≤ Sp.a fun q => (fderiv ℝ f (r • om q)) (om q) ^ 2
  have V (r : ℝ) := Sp.var (f := fun q => f (r • om q)) (g := fun q => fderiv ℝ f (r • om q) (om q)) (by fun_prop) (by fun_prop)
  --> V : ∀ (r a b : ℝ), ((a * Sp.a fun q => f (r • om q)) + b * Sp.a fun q => (fderiv ℝ f (r • om q)) (om q)) ^ 2 ≤ ((a ^ 2 * Sp.a fun q => f (r • om q) ^ 2) + 2 * a * b * Sp.a fun q => f (r • om q) * (fderiv ℝ f (r • om q)) (om q)) + b ^ 2 * Sp.a fun q => (fderiv ℝ f (r • om q)) (om q) ^ 2
  have P := poin c 0
  --> P : ∀ (r : ℝ), 2 * ((Sp.a fun q => f (0 + r • om q) ^ 2) - (Sp.a fun q => f (0 + r • om q)) ^ 2) ≤ r ^ 2 * ((Sp.a fun q => ∑ k, (fderiv ℝ f (0 + r • om q)) (e3 k) ^ 2) - Sp.a fun q => (fderiv ℝ f (0 + r • om q)) (om q) ^ 2)
  simp only [zero_add] at P
  --> P : ∀ (r : ℝ), 2 * ((Sp.a fun q => f (r • om q) ^ 2) - (Sp.a fun q => f (r • om q)) ^ 2) ≤ r ^ 2 * ((Sp.a fun q => ∑ x, (fderiv ℝ f (r • om q)) (e3 x) ^ 2) - Sp.a fun q => (fderiv ℝ f (r • om q)) (om q) ^ 2)
  have P0 r := le_trans (a := 0) (by linarith [V r 1 0]) (P r)
  --> P0 : ∀ (r : ℝ), 0 ≤ r ^ 2 * ((Sp.a fun q => ∑ x, (fderiv ℝ f (r • om q)) (e3 x) ^ 2) - Sp.a fun q => (fderiv ℝ f (r • om q)) (om q) ^ 2)
  have R := ricc X (Sp.der (F := fun r q => f (r • om q)) (by fun_prop) (by fun_prop) d) (Sp.der2 (F := fun r q => f (r • om q)) (by fun_prop) (by fun_prop) d)
    (τ := fun r => Sp.a (fun q => fderiv ℝ f (r • om q) (om q)^2) - Sp.a (fun q => fderiv ℝ f (r • om q) (om q))^2) (fun r x y => by linarith [V r x y]) (polar I).1
    (fun r m => by
      --> r : ℝ;  m : r ∈ Set.Ioc (node 0) (node 1)  ⊢ 0 ≤ r ^ 2 * Sp.a fun q => Hf f (r • om q)
      have h : 0 < 16*n := by have := X.1.1; /-> this : 0 < n -/ omega
      have i : In 0 r := in_of X h m
      have a := lo_v X i 6; have b := lo_v X i 3; have k := lo_v X i 1
      --> a : lo 6 0 ≤ val r 6;  b : lo 3 0 ≤ val r 3;  k : lo 1 0 ≤ val r 1
      simp only [W.val] at a b k
      --> a : lo 6 0 ≤ Sd 0 0 (r ^ 2) + 2 * r ^ 2 * Sd 0 1 (r ^ 2);  b : lo 3 0 ≤ Sd 1 0 (r ^ 2)
      --> k : lo 1 0 ≤ Sd 0 0 (r ^ 2) + Sd 1 0 (r ^ 2) / 2
      have A : 0 ≤ bf r + 2*r^2*Sd 0 1 (r^2) := by unfold bf; /-> ⊢ 0 ≤ Sd 0 0 (r ^ 2) + Sd 1 0 (r ^ 2) / 2 + 25e-8 + 2 * r ^ 2 * Sd 0 1 (r ^ 2) -/ linarith [X.2.2.2.1.1]
      have B : 0 ≤ bf r := by unfold bf; /-> ⊢ 0 ≤ Sd 0 0 (r ^ 2) + Sd 1 0 (r ^ 2) / 2 + 25e-8 -/ linarith [(X.2.2.1 0 X.1.1).2]
      rw [e ((nd_nn X h.le).trans_lt m.1)]
      --> ⊢ 0 ≤ r ^ 2 * ((bf r * Sp.a fun q => ∑ k, (fderiv ℝ f (r • om q)) (e3 k) ^ 2) + 2 * Sd 0 1 (r ^ 2) * (r ^ 2 * Sp.a fun q => (fderiv ℝ f (r • om q)) (om q) ^ 2) + dF r * Sp.a fun q => f (r • om q) ^ 2)
      linarith [mul_nonneg B (P0 r), mul_nonneg (mul_nonneg A (sq_nonneg r)) (n2 r), mul_nonneg (X.2.2.2.1.2.1.trans (coef X h m).2.2) (n1 r)])
    (fun t h B r m => by
      --> t : ℕ;  h : t < 16 * n;  B : 0 ≤ BB t;  r : ℝ;  m : r ∈ Set.Ioc (node t) (node (t + 1))
      --> ⊢ AA t * ((Sp.a fun q => (fderiv ℝ f (r • om q)) (om q)) ^ 2 + ((Sp.a fun q => (fderiv ℝ f (r • om q)) (om q) ^ 2) - (Sp.a fun q => (fderiv ℝ f (r • om q)) (om q)) ^ 2)) + DD t * ((Sp.a fun q => f (r • om q)) ^ 2 + ((Sp.a fun q => f (r • om q) ^ 2) - (Sp.a fun q => f (r • om q)) ^ 2)) + 2 * BB t * ((Sp.a fun q => f (r • om q) ^ 2) - (Sp.a fun q => f (r • om q)) ^ 2) ≤ r ^ 2 * Sp.a fun q => Hf f (r • om q)
      obtain ⟨a,b,k⟩ := coef X h m
      --> a : AA t ≤ r ^ 2 * (bf r + 2 * r ^ 2 * Sd 0 1 (r ^ 2));  b : BB t ≤ bf r;  k : DD t ≤ r ^ 2 * dF r
      rw [e ((nd_nn X h.le).trans_lt m.1)]
      --> ⊢ … ≤ r ^ 2 * ((bf r * Sp.a fun q => ∑ k, (fderiv ℝ f (r • om q)) (e3 k) ^ 2) + 2 * Sd 0 1 (r ^ 2) * (r ^ 2 * Sp.a fun q => (fderiv ℝ f (r • om q)) (om q) ^ 2) + dF r * Sp.a fun q => f (r • om q) ^ 2)
      linarith [mul_le_mul_of_nonneg_right a (n2 r), mul_le_mul_of_nonneg_right b (P0 r), mul_le_mul_of_nonneg_right k (n1 r), mul_le_mul_of_nonneg_left (P r) B])
  --> R : 0 ≤ (∫ (r : ℝ) in Set.Ioc 0 (kn n), r ^ 2 * Sp.a fun q => Hf f (r • om q)) + ∑ k ∈ range 6, (∫ (r : ℝ) in Set.Ioi 0, st (f0 k) r * Sp.a fun q => f (r • om q)) ^ 2
  have T : 0 ≤ ∫ r in Set.Ioi 0 \ Set.Ioc 0 (kn n), r^2 * Sp.a fun q => Hf f (r • om q) := setIntegral_nonneg (measurableSet_Ioi.diff measurableSet_Ioc) fun r m => mul_nonneg (sq_nonneg _) (nn fun q => by
    --> r : ℝ;  m : r ∈ Set.Ioi 0 \ Set.Ioc 0 (kn n);  q : ℝ × ℝ  ⊢ 0 ≤ Hf f (r • om q)
    have o : kn n < r := not_le.1 fun h => m.2 ⟨m.1,h⟩
    have s : sv r = 0 := if_neg (by linarith [X.2.2.2.2.2.2.2.2.2.2.2])
    have := X.1.2.2.1
    --> this : 0 ≤ mu
    simp [Hf, nom m.1, bf, dF, d0, Sd_out X o.le, st_out X o, s]; /-> ⊢ 0 ≤ 25e-8 * ∑ k, (fderiv ℝ f (r • om q)) (e3 k) ^ 2 + (3125e-11 * (r ^ 2)⁻¹ + mu) * f (r • om q) ^ 2 -/ positivity)
  rw [integral_diff measurableSet_Ioc (polar I).1 fun _ m => m.1] at T
  --> T : 0 ≤ (∫ (x : ℝ) in Set.Ioi 0, x ^ 2 * Sp.a fun q => Hf f (x • om q)) - ∫ (x : ℝ) in Set.Ioc 0 (kn n), x ^ 2 * Sp.a fun q => Hf f (x • om q)
  have w k : ∫ y, wk k y * f y = 4*π * ∫ r in Set.Ioi 0, st (f0 k) r * Sp.a fun q => f (r • om q) := by
    rw [(polar (iw k)).2]; congr 1; refine setIntegral_congr_fun measurableSet_Ioi fun r (h : 0 < r) => ?_
    --> r : ℝ;  h : 0 < r
    --> ⊢ (r ^ 2 * Sp.a fun q => wk k (r • om q) * f (r • om q)) = st (f0 k) r * Sp.a fun q => f (r • om q)
    simp only [wk, nom h, Sp.sm]; /-> ⊢ r ^ 2 * (st (f0 k) r / r ^ 2 * Sp.a fun q => f (r • om q)) = st (f0 k) r * Sp.a fun q => f (r • om q) -/ field_simp
  simp only [w, mul_pow (4*π), ← mul_sum]
  --> ⊢ 0 ≤ (∫ (y : Space), Hf f y) + (4 * π)⁻¹ * ((4 * π) ^ 2 * ∑ i ∈ range 6, (∫ (r : ℝ) in Set.Ioi 0, st (f0 i) r * Sp.a fun q => f (r • om q)) ^ 2)
  rw [(polar I).2, pow_two (4*π), mul_assoc (4*π), inv_mul_cancel_left₀ (by positivity), ← mul_add]
  --> ⊢ 0 ≤ 4 * π * ((∫ (r : ℝ) in Set.Ioi 0, r ^ 2 * Sp.a fun q => Hf f (r • om q)) + …)
  exact mul_nonneg (by positivity) (by linarith)
lemma wk_n (k) (I : Integrable fun y => wk k y^2) : ∫ y, wk k y^2 ≤ 4*π * ∑ t ∈ range (16*n-1), ff (t+1) k^2/node (t+1)^2 * (node (t+2) - node (t+1)) := by
  rw [(polar I).2]; refine mul_le_mul_of_nonneg_left ?_ (by positivity)
  --> ⊢ (∫ (r : ℝ) in Set.Ioi 0, r ^ 2 * Sp.a fun q => wk k (r • om q) ^ 2) ≤ …
  obtain ⟨i,e⟩ := st_int X (fun t => f0 k t^2/node t^2) (continuous_const (y := 1))
  --> i : IntegrableOn (fun r => st (fun t => f0 k t ^ 2 / node t ^ 2) r * 1) (Set.Ioi 0) volume
  --> e : ∫ (r : ℝ) in Set.Ioi 0, st (fun t => f0 k t ^ 2 / node t ^ 2) r * 1 = ∑ t ∈ range (16 * n), f0 k t ^ 2 / node t ^ 2 * ∫ (r : ℝ) in node t..node (t + 1), 1
  refine (setIntegral_mono_on (polar I).1 i measurableSet_Ioi fun r (h : 0 < r) => ?_).trans ?_
  --> r : ℝ;  h : 0 < r
  --> ⊢ (r ^ 2 * Sp.a fun q => wk k (r • om q) ^ 2) ≤ st (fun t => f0 k t ^ 2 / node t ^ 2) r * 1
  · simp only [wk, nom h, Sp.const]
    --> ⊢ r ^ 2 * (st (f0 k) r / r ^ 2) ^ 2 ≤ st (fun t => f0 k t ^ 2 / node t ^ 2) r * 1
    rcases cover X h with o | ⟨t,a,b⟩
    --> o : kn n < r
    · simp [st_out X o]
    --> t : ℕ;  a : t < 16 * n;  b : r ∈ Set.Ioc (node t) (node (t + 1))
    simp only [st_in X a b, mul_one]
    --> ⊢ r ^ 2 * (f0 k t / r ^ 2) ^ 2 ≤ f0 k t ^ 2 / node t ^ 2
    by_cases z : t = 0
    --> z : t = 0
    · simp [f0, z]
    --> z : ¬t = 0
    have l0 : 0 < node t := X.1.2.1 ▸ nd_lt X (Nat.pos_of_ne_zero z) a.le
    have := b.1.le
    --> this : node t ≤ r
    exact le_trans (b := f0 k t^2/r^2) (le_of_eq (by field_simp)) (by gcongr)
  --> ⊢ ∫ (x : ℝ) in Set.Ioi 0, st (fun t => f0 k t ^ 2 / node t ^ 2) x * 1 ≤ …
  · rw [e, show 16*n = 16*n-1+1 by have := X.1.1; omega, sum_range_succ']; /-> ⊢ (∑ k_1 ∈ range (16 * n - 1), f0 k (k_1 + 1) ^ 2 / node (k_1 + 1) ^ 2 * ∫ (r : ℝ) in node (k_1 + 1)..node (k_1 + 1 + 1), 1) + f0 k 0 ^ 2 / node 0 ^ 2 * ∫ (r : ℝ) in node 0..node (0 + 1), 1 ≤ ∑ t ∈ range (16 * n - 1 + 1 - 1), … -/ simp [f0]
end
end
section

section
open Numerics Finset Real
variable {N up : ℕ} {f V : Cf N → ℝ}
def pO : Space := !₂[-0.901, 0.94, 0]
def Zf (k : ℕ) := if k = 10 then 8 else nZ k
def Qf (k : ℕ) := if k = 10 then pO else pO + nP k
lemma Zf_nn (k) : 0 ≤ Zf k := by have := nZ_nn k; unfold Zf; /-> this : 0 ≤ nZ k  ⊢ 0 ≤ if k = 10 then 8 else nZ k -/ positivity
lemma s11 (h : Space → ℝ) (y) : ∑ k ∈ range 11, Zf k * h (y - Qf k) = ∑ k ∈ range 10, nZ k * h (y - pO - nP k) + 8 * h (y - pO) := by simp [sum_range_succ, Zf, Qf, sub_sub]
lemma in3 (a b : Space) : inner ℝ a b = ∑ k, a k * b k := by simp [PiLp.inner_apply, mul_comm]
lemma gram {ι} [Fintype ι] (T : Fin N → ι → ℝ) (c : ℝ) (c0 : 0 ≤ c) (w : Fin N → ℝ) {K : Fin N → Fin N → ℝ} (h : ∀ i j, K i j = c * ∑ a, T i a * T j a) : 0 ≤ ∑ i, ∑ j, w i * w j * K i j := by
  have : 0 ≤ ∑ a, c * (∑ i, w i * T i a)^2 := by positivity
  simp only [pow_two, sum_mul_sum] at this; simp only [h, mul_sum] at this ⊢
  --> this : 0 ≤ ∑ x, ∑ x_1, ∑ i, c * (w x_1 * T x_1 x * (w i * T i x))
  --> ⊢ 0 ≤ ∑ x, ∑ x_1, ∑ i, w x * w x_1 * (c * (T x i * T x_1 i))
  rw [sum_comm] at this; refine this.trans_eq (sum_congr rfl fun i _ => ?_)
  --> this : 0 ≤ ∑ y, ∑ x, ∑ i, c * (w y * T y x * (w i * T i x));  i : Fin N;  x✝ : i ∈ univ
  --> ⊢ ∑ x, ∑ i_1, c * (w i * T i x * (w i_1 * T i_1 x)) = ∑ x, ∑ i_1, w i * w x * (c * (T i i_1 * T x i_1))
  rw [sum_comm]; /-> ⊢ ∑ y, ∑ x, c * (w i * T i x * (w y * T y x)) = ∑ x, ∑ i_1, w i * w x * (c * (T i i_1 * T x i_1)) -/ exact sum_congr rfl fun _ _ => sum_congr rfl fun _ _ => by ring
lemma lg_psd (o : Fin N → Space) (h : ∀ i, ‖o i‖ = 1) (w : Fin N → ℝ) (l) (hl : l < 3) : 0 ≤ ∑ i, ∑ j, w i * w j * Lg (inner ℝ (o i) (o j)) (l+1) := by
  interval_cases l
  --> hl : 0 < 3  ⊢ 0 ≤ ∑ i, ∑ j, w i * w j * Lg (inner ℝ (o i) (o j)) (0 + 1)
  · exact gram (fun i a => o i a) 1 (by norm_num) w fun i j => by simp [Lg, in3]
  --> hl : 1 < 3  ⊢ 0 ≤ ∑ i, ∑ j, w i * w j * Lg (inner ℝ (o i) (o j)) (1 + 1)
  · refine gram (fun i (a : Fin 3 × Fin 3) => o i a.1 * o i a.2 - if a.1 = a.2 then ‖o i‖^2/3 else 0) (3/2) (by norm_num) w fun i j => ?_
    --> i j : Fin N
    --> ⊢ Lg (inner ℝ (o i) (o j)) (1 + 1) = 3 / 2 * ∑ a, ((o i).ofLp a.1 * (o i).ofLp a.2 - if a.1 = a.2 then ‖o i‖ ^ 2 / 3 else 0) * ((o j).ofLp a.1 * (o j).ofLp a.2 - if a.1 = a.2 then ‖o j‖ ^ 2 / 3 else 0)
    trans (3 * inner ℝ (o i) (o j)^2 - ‖o i‖^2*‖o j‖^2)/2
    --> ⊢ Lg (inner ℝ (o i) (o j)) (1 + 1) = (3 * inner ℝ (o i) (o j) ^ 2 - ‖o i‖ ^ 2 * ‖o j‖ ^ 2) / 2
    · simp [Lg, h]
    --> ⊢ (3 * inner ℝ (o i) (o j) ^ 2 - ‖o i‖ ^ 2 * ‖o j‖ ^ 2) / 2 = …
    · simp [in3, n3, Fintype.sum_prod_type, Fin.sum_univ_three]; ring
  --> hl : 2 < 3  ⊢ 0 ≤ ∑ i, ∑ j, w i * w j * Lg (inner ℝ (o i) (o j)) (2 + 1)
  · refine gram (fun i (a : Fin 3 × Fin 3 × Fin 3) => o i a.1 * o i a.2.1 * o i a.2.2 - ‖o i‖^2/5 * ((if a.1 = a.2.1 then o i a.2.2 else 0) + (if a.1 = a.2.2 then o i a.2.1 else 0) + (if a.2.1 = a.2.2 then o i a.1 else 0))) (5/2) (by norm_num) w fun i j => ?_
    --> i j : Fin N  ⊢ (long)
    trans (5 * inner ℝ (o i) (o j)^3 - 3 * inner ℝ (o i) (o j) * ‖o i‖^2*‖o j‖^2)/2
    --> ⊢ Lg (inner ℝ (o i) (o j)) (2 + 1) = (5 * inner ℝ (o i) (o j) ^ 3 - 3 * inner ℝ (o i) (o j) * ‖o i‖ ^ 2 * ‖o j‖ ^ 2) / 2
    · simp [Lg, h]
    · simp [in3, n3, Fintype.sum_prod_type, Fin.sum_univ_three]; ring
def pr (a b : Space) := Fe (‖a‖^2) * (1/‖a-b‖) + Sd 0 0 (‖a‖^2) * (inner ℝ a (a-b)/‖a-b‖^3)
def un (a : Space) := ‖a‖⁻¹ • a
lemma un_n {a : Space} (h : a ≠ 0) : ‖un a‖ = 1 := by simp [un, norm_smul, h]
lemma pr_b (X : Facts) {a b : Space} (ha : a ≠ 0) (hb : b ≠ 0) (ne : a ≠ b) : Kf ‖a‖ ‖b‖ (inner ℝ (un a) (un b)) ≤ pr a b + pr b a := by
  wlog l : ‖a‖ ≤ ‖b‖
  --> this : Facts → ∀ {a b : Space}, a ≠ 0 → b ≠ 0 → a ≠ b → ‖a‖ ≤ ‖b‖ → Kf ‖a‖ ‖b‖ (inner ℝ (un a) (un b)) ≤ pr a b + pr b a
  --> l : ¬‖a‖ ≤ ‖b‖
  · have := this X hb ha ne.symm (le_of_not_ge l)
    --> this : Kf ‖b‖ ‖a‖ (inner ℝ (un b) (un a)) ≤ pr b a + pr a b
    rw [real_inner_comm, add_comm] at this; /-> this : Kf ‖b‖ ‖a‖ (inner ℝ (un a) (un b)) ≤ pr a b + pr b a -/ simpa only [Kf, mul_comm (ft _ _ ‖a‖)] using this
  --> l : ‖a‖ ≤ ‖b‖
  have a0 := norm_pos_iff.2 ha; have b0 := norm_pos_iff.2 hb; have d0 := norm_pos_iff.2 (sub_ne_zero.2 ne)
  --> a0 : 0 < ‖a‖;  b0 : 0 < ‖b‖;  d0 : 0 < ‖a - b‖
  have e : inner ℝ a b = ‖a‖ * ‖b‖ * inner ℝ (un a) (un b) := by simp only [un, real_inner_smul_left, real_inner_smul_right]; /-> ⊢ inner ℝ a b = ‖a‖ * ‖b‖ * (‖b‖⁻¹ * (‖a‖⁻¹ * inner ℝ a b)) -/ field_simp
  refine le_of_mul_le_mul_right ((pair_b X a0 l ((abs_real_inner_le_norm _ _).trans (by simp [un_n, ha, hb])) d0.le (by rw [norm_sub_sq_real, e]; ring)).trans_eq ?_) (pow_pos d0 3)
  --> ⊢ ((Fe (‖a‖ ^ 2) + Fe (‖b‖ ^ 2)) * (‖b‖ - ‖a‖) + (gg ‖b‖ - gg ‖a‖)) * (‖b‖ - ‖a‖) + (‖b‖ * hh ‖a‖ + ‖a‖ * hh ‖b‖) * (1 - inner ℝ (un a) (un b)) = (pr a b + pr b a) * ‖a - b‖ ^ 3
  simp only [pr, norm_sub_rev b a, inner_sub_right, real_inner_self_eq_norm_sq, real_inner_comm a b, e, hh, gg]; field_simp; rw [norm_sub_sq_real, e]; ring
def Wf (r : ℝ) := ∑ m ∈ range 16, tv m * ft 0 m r - Kf r r 1/2
lemma Lg1 (l) : Lg 1 l = 1 := by unfold Lg; /-> ⊢ (match l with | 0 => 1 | 1 => 1 | 2 => (3 * 1 ^ 2 - 1) / 2 | x => (5 * 1 ^ 3 - 3 * 1) / 2) = 1 -/ split <;> norm_num
lemma ons (X : Facts) (y : Fin N → Space) (h : ∀ i, y i ≠ 0) (k : ∀ i j, i ≠ j → y i ≠ y j) : ∑ i, Wf ‖y i‖ ≤ ∑ i, ∑ j, pr (y i) (y j) + (∑ m ∈ range 16, tv m^2)/2 := by
  have a : ∑ i, ∑ j, Kf ‖y i‖ ‖y j‖ (inner ℝ (un (y i)) (un (y j))) ≤ ∑ i, ∑ j, (pr (y i) (y j) + pr (y j) (y i) + if i = j then Kf ‖y i‖ ‖y i‖ 1 else 0) := sum_le_sum fun i _ => sum_le_sum fun j _ => by
    --> i : Fin N;  x✝¹ : i ∈ univ;  j : Fin N;  x✝ : j ∈ univ
    --> ⊢ Kf ‖y i‖ ‖y j‖ (inner ℝ (un (y i)) (un (y j))) ≤ pr (y i) (y j) + pr (y j) (y i) + if i = j then Kf ‖y i‖ ‖y i‖ 1 else 0
    split_ifs with e
    --> e : i = j
    --> ⊢ Kf ‖y i‖ ‖y j‖ (inner ℝ (un (y i)) (un (y j))) ≤ pr (y i) (y j) + pr (y j) (y i) + Kf ‖y i‖ ‖y i‖ 1
    · simp [e, pr, un_n (h j)]
    --> e : ¬i = j  ⊢ Kf ‖y i‖ ‖y j‖ (inner ℝ (un (y i)) (un (y j))) ≤ pr (y i) (y j) + pr (y j) (y i) + 0
    · simpa using pr_b X (h i) (h j) (k i j e)
  simp only [sum_add_distrib, sum_ite_eq, mem_univ, if_true] at a
  --> a : … ≤ ∑ x, ∑ x_1, pr (y x) (y x_1) + ∑ x, ∑ x_1, pr (y x_1) (y x) + ∑ x, Kf ‖y x‖ ‖y x‖ 1
  rw [sum_comm (f := fun i j => pr (y j) (y i))] at a
  --> a : … ≤ ∑ x, ∑ x_1, pr (y x) (y x_1) + ∑ y_1, ∑ x, pr (y y_1) (y x) + ∑ x, Kf ‖y x‖ ‖y x‖ 1
  simp only [Wf, sum_sub_distrib, ← sum_div]
  --> ⊢ ∑ x, ∑ m ∈ range 16, tv m * ft 0 m ‖y x‖ - (∑ i, Kf ‖y i‖ ‖y i‖ 1) / 2 ≤ …
  generalize ∑ i, Kf ‖y i‖ ‖y i‖ 1 = s at *
  --> s : ℝ
  --> a : ∑ i, ∑ j, Kf ‖y i‖ ‖y j‖ (inner ℝ (un (y i)) (un (y j))) ≤ ∑ x, ∑ x_1, pr (y x) (y x_1) + ∑ y_1, ∑ x, pr (y y_1) (y x) + s
  --> ⊢ ∑ x, ∑ m ∈ range 16, tv m * ft 0 m ‖y x‖ - s / 2 ≤ ∑ i, ∑ j, pr (y i) (y j) + (∑ m ∈ range 16, tv m ^ 2) / 2
  simp only [Kf, sum_mul, sum_comm (s := (univ : Finset (Fin N))) (t := range _)] at a ⊢
  --> a : ∑ x ∈ range 4, ∑ y_1 ∈ range 16, ∑ x_1, ∑ x_2, ft x y_1 ‖y x_1‖ * ft x y_1 ‖y x_2‖ * Lg (inner ℝ (un (y x_1)) (un (y x_2))) x ≤ ∑ x, ∑ x_1, pr (y x) (y x_1) + ∑ x, ∑ x_1, pr (y x) (y x_1) + s
  --> ⊢ ∑ y_1 ∈ range 16, ∑ x, tv y_1 * ft 0 y_1 ‖y x‖ - s / 2 ≤ …
  rw [sum_range_succ' _ 3] at a
  --> a : ∑ k ∈ range 3, ∑ y_1 ∈ range 16, ∑ x, ∑ x_1, ft (k + 1) y_1 ‖y x‖ * ft (k + 1) y_1 ‖y x_1‖ * Lg (inner ℝ (un (y x)) (un (y x_1))) (k + 1) + ∑ y_1 ∈ range 16, ∑ x, ∑ x_1, ft 0 y_1 ‖y x‖ * ft 0 y_1 ‖y x_1‖ * Lg (inner ℝ (un (y x)) (un (y x_1))) 0 ≤ …
  have b := sum_nonneg fun l (hl : l ∈ range 3) => sum_nonneg fun m (_ : m ∈ range 16) => lg_psd _ (fun i => un_n (h i)) (fun i => ft (l+1) m ‖y i‖) l (mem_range.1 hl)
  --> b : 0 ≤ ∑ i ∈ range 3, ∑ i_1 ∈ range 16, ∑ i_2, ∑ j, ft (i + 1) i_1 ‖y i_2‖ * ft (i + 1) i_1 ‖y j‖ * Lg (inner ℝ (un (y i_2)) (un (y j))) (i + 1)
  have c : ∑ m ∈ range 16, 2 * ∑ i, tv m * ft 0 m ‖y i‖ ≤ ∑ m ∈ range 16, (∑ i, ∑ j, ft 0 m ‖y i‖ * ft 0 m ‖y j‖ * Lg (inner ℝ (un (y i)) (un (y j))) 0 + tv m^2) := sum_le_sum fun m _ => by
    --> m : ℕ;  x✝ : m ∈ range 16
    --> ⊢ 2 * ∑ i, tv m * ft 0 m ‖y i‖ ≤ ∑ i, ∑ j, ft 0 m ‖y i‖ * ft 0 m ‖y j‖ * Lg (inner ℝ (un (y i)) (un (y j))) 0 + tv m ^ 2
    simp only [Lg, mul_one, ← mul_sum, ← sum_mul]; /-> ⊢ 2 * (tv m * ∑ i, ft 0 m ‖y i‖) ≤ (∑ i, ft 0 m ‖y i‖) * ∑ i, ft 0 m ‖y i‖ + tv m ^ 2 -/ linarith [sq_nonneg (∑ i, ft 0 m ‖y i‖ - tv m)]
  rw [← mul_sum, sum_add_distrib] at c; /-> c : 2 * ∑ i ∈ range 16, ∑ i_1, tv i * ft 0 i ‖y i_1‖ ≤ ∑ x ∈ range 16, ∑ i, ∑ j, ft 0 x ‖y i‖ * ft 0 x ‖y j‖ * … + ∑ x ∈ range 16, tv x ^ 2 -/ linarith
def Hx (i : Fin N) (f : Cf N → ℝ) (x : Cf N) := bf ‖x i - pO‖ * ki i f x + 2 * Sd 0 1 (‖x i - pO‖^2) * (∑ k, (x i - pO) k * D (ee (i,k)) f x)^2 + dF ‖x i - pO‖ * f x^2
@[fun_prop] lemma st_m (g) : Measurable (st g) := Finset.measurable_sum _ fun _ _ => measurable_const.indicator measurableSet_Ioc
lemma st_b (g r) : ‖st g r‖ ≤ ∑ t ∈ range (16*n), ‖g t‖ := norm_sum_le_of_le _ fun t _ => norm_indicator_le_norm_self _ _
lemma sv_nn {r} (h : 0 < r) : 0 ≤ sv r := by rw [sv_e h]; positivity
lemma k_sv (i : Fin N) : Kato fun x => sv ‖x i - pO‖ := (rc1 i pO).kato' (Measurable.ite (measurableSet_lt (by fun_prop) measurable_const) (by fun_prop) measurable_const) ((rc1 i pO).n.mono fun x h => by
  --> ⊢ sv ‖x i - pO‖ ^ 2 ≤ 64 * (1 / ‖x i - pO‖) ^ 2
  have h := norm_pos_iff.2 h
  --> h : 0 < ‖x i - pO‖
  generalize ‖x i - pO‖ = r at *
  --> r : ℝ;  h : 0 < r  ⊢ sv r ^ 2 ≤ 64 * (1 / r) ^ 2
  have : sv r ≤ 8 * (1/r) := by
    rw [mul_one_div]; unfold sv; split_ifs
    --> h✝ : r < 571e-7  ⊢ 8 / r - 8 * (3 * 571e-7 ^ 2 - r ^ 2) / (2 * 571e-7 ^ 3) ≤ 8 / r
    · exact sub_le_self _ (div_nonneg (by nlinarith) (by norm_num))
    --> h✝ : ¬r < 571e-7  ⊢ 0 ≤ 8 / r
    · positivity
  nlinarith [sv_nn h])
lemma Hx_i (t : Ts f) (i) : Integrable (Hx i f) := by
  have a k := ((t.D (ee (i,k))).sq.ml (g := fun x => bf ‖x i - pO‖) (by unfold bf; fun_prop)).i
  --> a : ∀ (k : Fin 3), Integrable (fun x => bf ‖x i - pO‖ * D (ee (i, k)) f x ^ 2) volume
  have b k l := (((t.D (ee (i,k))).mul (t.D (ee (i,l)))).ml (g := fun x => 2 * Sd 0 1 (‖x i - pO‖^2) * (x i - pO) k * (x i - pO) l) (by fun_prop)).i
  --> b : ∀ (k l : Fin 3), Integrable (fun x => 2 * Sd 0 1 (‖x i - pO‖ ^ 2) * (x i - pO).ofLp k * (x i - pO).ofLp l * (D (ee (i, k)) f x * D (ee (i, l)) f x)) volume
  have c := (t.cc.sq.ml (g := fun x => d0 (‖x i - pO‖^2) + mu) (by unfold d0; fun_prop)).i
  --> c : Integrable (fun x => (d0 (‖x i - pO‖ ^ 2) + mu) * f x ^ 2) volume
  have d := (t.cc.sq.ml (g := fun x => -8*(Sd 0 0 (‖x i - pO‖^2) + Sd 1 0 (‖x i - pO‖^2))) (by fun_prop)).li (rc1 i pO).kato.l
  --> d : Integrable (fun x => 1 / ‖x i - pO‖ * (-8 * (Sd 0 0 (‖x i - pO‖ ^ 2) + Sd 1 0 (‖x i - pO‖ ^ 2)) * f x ^ 2)) volume
  have e := t.cc.sq.i.bdd_mul (f := fun x => st (fun t => QQ (t/16) - mu) ‖x i - pO‖) (Measurable.aestronglyMeasurable (by fun_prop)) (ae_of_all _ fun _ => st_b _ _)
  --> e : Integrable (fun x => st (fun t => QQ (t / 16) - mu) ‖x i - pO‖ * f x ^ 2) volume
  refine ((((((((HI.sum univ fun k => hI (a k)).add (HI.sum univ fun k => HI.sum univ fun l => hI (b k l))).add (hI c)).add (hI d)).add (hI e)).add ((hI ((rc1 i pO).hardy t).1).sm 0.00000003125)).sub ((hI (t.cc.sq.li (k_sv i).l)).sm cc)).cg (fun x => ?_) rfl).i
  --> x : Cf N  ⊢ (long)
  simp only [Hx, dF, ki, Fin.sum_univ_three]; ring
lemma wk_bm (X : Facts) (k) : BM (wk k) := by
  refine ⟨by unfold wk; fun_prop, HasCompactSupport.intro (isCompact_closedBall 0 (kn n)) fun y m => by simp at m; simp [wk, st_out X m], (∑ t ∈ range (16*n), ‖f0 k t‖)/node 1^2, fun y => ?_⟩
  --> y : Space  ⊢ ‖wk k y‖ ≤ (∑ t ∈ range (16 * n), ‖f0 k t‖) / node 1 ^ 2
  by_cases z : wk k y = 0
  --> z : wk k y = 0
  · rw [z, norm_zero]; /-> ⊢ 0 ≤ (∑ t ∈ range (16 * n), ‖f0 k t‖) / node 1 ^ 2 -/ positivity
  --> z : ¬wk k y = 0
  rcases cover X (r := ‖y‖) (norm_pos_iff.2 fun e => by simp [wk, e] at z) with o | ⟨t,a,b⟩
  --> o : kn n < ‖y‖
  · simp [wk, st_out X o] at z
  --> t : ℕ;  a : t < 16 * n;  b : ‖y‖ ∈ Set.Ioc (node t) (node (t + 1))
  have : t ≠ 0 := fun e => by simp [wk, st_in X a b, f0, e] at z
  have l0 : 0 < node 1 := X.1.2.1 ▸ nd_lt X one_pos (by omega)
  have := (nd_le X (i := 1) (by omega) a.le).trans b.1.le
  --> this : node 1 ≤ ‖y‖
  rw [wk, norm_div, norm_pow, norm_norm]; gcongr; /-> ⊢ ‖st (f0 k) ‖y‖‖ ≤ ∑ t ∈ range (16 * n), ‖f0 k t‖ -/ exact st_b _ _
def wp (k : ℕ) (y : Space) := wk k (y - pO)
lemma Hx_b (X : Facts) (t : Ts f) (i : Fin N) {a} (I : HI (fun x => Hx i f x + (4*π)⁻¹ * ∑ k ∈ range 6, Pj (wp k) f i x * f x) a) : 0 ≤ a := by
  rw [← I.e]; refine slice i I.i fun x J => ?_
  --> x : Fin N → Space
  --> J : Integrable (fun y => Hx i f (update x i y) + (4 * π)⁻¹ * ∑ k ∈ range 6, Pj (wp k) f i (update x i y) * f (update x i y)) volume
  --> ⊢ 0 ≤ ∫ (y : Space), Hx i f (update x i y) + (4 * π)⁻¹ * ∑ k ∈ range 6, Pj (wp k) f i (update x i y) * f (update x i y)
  replace J := J.comp_add_right pO
  --> J : Integrable (fun t => Hx i f (update x i (t + pO)) + (4 * π)⁻¹ * ∑ k ∈ range 6, Pj (wp k) f i (update x i (t + pO)) * f (update x i (t + pO))) volume
  rw [← integral_add_right_eq_self _ pO]
  --> ⊢ 0 ≤ ∫ (x_1 : Space), Hx i f (update x i (x_1 + pO)) + (4 * π)⁻¹ * ∑ k ∈ range 6, Pj (wp k) f i (update x i (x_1 + pO)) * f (update x i (x_1 + pO)) ∂volume
  let g (y : Space) := f (update x i (y + pO))
  have c : ContDiff ℝ 1 g := t.d.comp ((contDiff_update 1 x i).comp (by fun_prop))
  have d y k : D (ee (i,k)) f (update x i (y+pO)) = fderiv ℝ g y (e3 k) := by
    apply D_of t.d
    --> ⊢ HasDerivAt (fun t => f (update x i (y + pO) + t • ee (i, k))) ((fderiv ℝ g y) (e3 k)) 0
    have (s : ℝ) : update x i (y+pO) + s • ee (i,k) = update x i (y + s • e3 k + pO) := by
      funext j; by_cases e : j = i
      --> j : Fin N;  e : j = i  ⊢ (update x i (y + pO) + s • ee (i, k)) j = update x i (y + s • e3 k + pO) j
      · simp [e, ee, e3, add_right_comm]
      --> j : Fin N;  e : ¬j = i  ⊢ (update x i (y + pO) + s • ee (i, k)) j = update x i (y + s • e3 k + pO) j
      · simp [e, ee]
    simp only [this]; /-> ⊢ HasDerivAt (fun t => f (update x i (y + t • e3 k + pO))) ((fderiv ℝ g y) (e3 k)) 0 -/ exact (c.differentiable_one y).hasFDerivAt.hasLineDerivAt (e3 k)
  have ex (L : Space →L[ℝ] ℝ) (y : Space) : ∑ k, y k * L (e3 k) = L y := by
    have : ∑ k, y k • e3 k = y := by ext k; /-> k : Fin 3  ⊢ (∑ k, y.ofLp k • e3 k).ofLp k = y.ofLp k -/ simp [e3, Pi.single_apply]
    simpa using congrArg L this
  have e y : Hx i f (update x i (y+pO)) = Hf g y := by simp only [Hx, ki, d, update_self, add_sub_cancel_right, ex]; /-> ⊢ bf ‖y‖ * ∑ x, (fderiv ℝ g y) (e3 x) ^ 2 + 2 * Sd 0 1 (‖y‖ ^ 2) * (fderiv ℝ g y) y ^ 2 + dF ‖y‖ * f (update x i (y + pO)) ^ 2 = Hf g y -/ rfl
  have m k : mi (wp k) f i x = ∫ y, wk k y * g y := by rw [mi, ← integral_add_right_eq_self _ pO]; /-> ⊢ ∫ (x_1 : Space), wp k (x_1 + pO) * f (update x i (x_1 + pO)) ∂volume = ∫ (y : Space), wk k y * g y -/ simp [wp, g]
  have p k y : Pj (wp k) f i (update x i (y+pO)) * f (update x i (y+pO)) = (∫ y, wk k y * g y) * (wk k y * g y) := by rw [Pj_up, m, wp, add_sub_cancel_right]; simp only [g]; /-> ⊢ (wk k y * ∫ (y : Space), wk k y * f (update x i (y + pO))) * f (update x i (y + pO)) = (∫ (y : Space), wk k y * f (update x i (y + pO))) * (wk k y * f (update x i (y + pO))) -/ ring
  have iw k := (wk_bm X k).ic c.continuous
  --> iw : ∀ (k : ℕ), Integrable (fun y => wk k y * g y) volume
  simp only [e, p] at J ⊢
  --> J : Integrable (fun t => Hf g t + (4 * π)⁻¹ * ∑ x ∈ range 6, (∫ (y : Space), wk x y * g y) * (wk x t * g t)) volume
  --> ⊢ 0 ≤ ∫ (x : Space), Hf g x + (4 * π)⁻¹ * ∑ x_1 ∈ range 6, (∫ (y : Space), wk x_1 y * g y) * (wk x_1 x * g x) ∂volume
  have K := (integrable_finset_sum (range 6) fun k _ => (iw k).const_mul (∫ y, wk k y * g y)).const_mul (4*π)⁻¹
  --> K : Integrable (fun x => (4 * π)⁻¹ * ∑ i ∈ range 6, (∫ (y : Space), wk i y * g y) * (wk i x * g x)) volume
  have H : Integrable (Hf g) := (J.sub K).congr (ae_of_all _ fun y => add_sub_cancel_right _ _)
  rw [integral_add H K, integral_const_mul, integral_finset_sum _ fun k _ => (iw k).const_mul _]
  --> ⊢ 0 ≤ (∫ (a : Space), Hf g a) + (4 * π)⁻¹ * ∑ i ∈ range 6, ∫ (a : Space), (∫ (y : Space), wk i y * g y) * (wk i a * g a)
  simpa only [integral_const_mul, pow_two] using oneb X c H iw
def vr (i : Fin N) := vir Zf Qf pO (Sd 0 0) (Sd 0 1) (Sd 0 2) (Sd 0 3) Fe (Sd 1 1) (Sd 1 2) i
lemma Zs : ∑ k ∈ range 11, Zf k = 34 := by norm_num [sum_range_succ, Zf, nZ]
def hd (y : Space) := 0.00000003125 * (1/‖y - pO‖)^2 + 0.000001/1088 * ∑ k ∈ range 11, Zf k * (1/‖y - Qf k‖)^2
lemma hd_b (t : Ts f) (i) : ∃ a ≥ 0, HI (fun x => 0.00000025 * ki i f x - hd (x i) * f x^2) a := by
  have h p := (rc1 i p).hardy1 t
  --> h : ∀ (p : Space), Integrable (fun x => (1 / ‖x i - p‖) ^ 2 * f x ^ 2) volume ∧ ∫ (x : Cf N), (1 / ‖x i - p‖) ^ 2 * f x ^ 2 ≤ 4 * ∑ k, L2 (D (ee (i, k)) f)
  refine ⟨_, ?_, ((((t.ki i).sm 0.00000025).sub ((hI (h pO).1).sm 0.00000003125)).sub ((HI.sum (range 11) fun k => (hI (h (Qf k)).1).sm (Zf k)).sm (0.000001/1088))).cg (fun x => by simp only [hd, ← mul_assoc, ← sum_mul]; ring) rfl⟩
  --> ⊢ (25e-8 * ∑ k, L2 (D (ee (i, k)) f) - 3125e-11 * ∫ (x : Cf N), (1 / ‖x i - pO‖) ^ 2 * f x ^ 2) - 1e-6 / 1088 * ∑ i_1 ∈ range 11, Zf i_1 * ∫ (x : Cf N), (1 / ‖x i - Qf i_1‖) ^ 2 * f x ^ 2 ≥ 0
  have := sum_le_sum fun k (_ : k ∈ range 11) => mul_le_mul_of_nonneg_left (h (Qf k)).2 (Zf_nn k)
  --> this : ∑ i_1 ∈ range 11, Zf i_1 * ∫ (x : Cf N), (1 / ‖x i - Qf i_1‖) ^ 2 * f x ^ 2 ≤ ∑ i_1 ∈ range 11, Zf i_1 * (4 * ∑ k, L2 (D (ee (i, k)) f))
  rw [← sum_mul, Zs] at this; /-> this : … ≤ 34 * (4 * ∑ k, L2 (D (ee (i, k)) f)) -/ linarith [(h pO).2]
lemma vr_b (X : Facts) (i) (x : Cf N) (h : x i - pO ≠ 0) : Hx i f x + (0.00000025 * ki i f x - hd (x i) * f x^2) + (∑ j, pr (x i - pO) (x j - pO) - Wf ‖x i - pO‖ - (mu+0.009248) + cc * sv ‖x i - pO‖) * f x^2 ≤ vr i f x := by
  have q : st (fun t => QQ (t/16) - mu) ‖x i - pO‖ = Wf ‖x i - pO‖ - st (fun t => Ub (t/16)) ‖x i - pO‖ := by
    rcases cover X (norm_pos_iff.2 h) with o | ⟨t,a,b⟩
    --> o : kn n < ‖x i - pO‖
    · simp [Wf, Kf, ft, st_out X o]
    --> t : ℕ;  a : t < 16 * n;  b : ‖x i - pO‖ ∈ Set.Ioc (node t) (node (t + 1))
    · simp [Wf, Kf, ft, st_in X a b, Lg1, QQ]
  have a : ∑ k, (x i - pO) k * Fo Zf Qf i k x = ∑ j, inner ℝ (x i - pO) (x i - x j)/‖x i - x j‖^3 - ∑ k ∈ range 11, Zf k * (inner ℝ (x i - pO) (x i - Qf k)/‖x i - Qf k‖^3) := by
    simp only [Fo, in3, mul_sub, sum_sub_distrib, sum_div, mul_sum]
    --> ⊢ ∑ x_1, ∑ i_1, (x i - pO).ofLp x_1 * ((x i - x i_1).ofLp x_1 / ‖x i - x i_1‖ ^ 3) - ∑ x_1, ∑ i_1 ∈ range 11, (x i - pO).ofLp x_1 * (Zf i_1 * ((x i - Qf i_1).ofLp x_1 / ‖x i - Qf i_1‖ ^ 3)) = ∑ x_1, ∑ i_1, (x i - pO).ofLp i_1 * (x i - x x_1).ofLp i_1 / ‖x i - x x_1‖ ^ 3 - ∑ x_1 ∈ range 11, ∑ i_1, Zf x_1 * ((x i - pO).ofLp i_1 * (x i - Qf x_1).ofLp i_1 / ‖x i - Qf x_1‖ ^ 3)
    congr 1 <;> rw [sum_comm] <;> exact sum_congr rfl fun _ _ => sum_congr rfl fun _ _ => by ring
  rw [s11 fun z => inner ℝ (x i - pO) z/‖z‖^3, real_inner_self_eq_norm_sq, show ‖x i - pO‖^2/‖x i - pO‖^3 = 1/‖x i - pO‖ by field_simp] at a
  --> a : … = … - (∑ k ∈ range 10, nZ k * (inner ℝ (x i - pO) (x i - pO - nP k) / ‖x i - pO - nP k‖ ^ 3) + 8 * (1 / ‖x i - pO‖))
  have b : Vn Zf Qf (x i) ≤ (∑ k ∈ range 11, Zf k * (1/‖x i - Qf k‖)^2)/1088 + 272 * ∑ k ∈ range 11, Zf k := by
    rw [sum_div, mul_sum, ← sum_add_distrib]; /-> ⊢ Vn Zf Qf (x i) ≤ ∑ x_1 ∈ range 11, (Zf x_1 * (1 / ‖x i - Qf x_1‖) ^ 2 / 1088 + 272 * Zf x_1) -/ exact sum_le_sum fun k _ => by linarith [mul_nonneg (Zf_nn k) (sq_nonneg (1/‖x i - Qf k‖ - 544))]
  have v : Vn Zf Qf (x i) = _ := s11 (fun z => 1/‖z‖) (x i)
  --> v : Vn Zf Qf (x i) = ∑ k ∈ range 10, nZ k * (1 / ‖x i - pO - nP k‖) + 8 * (1 / ‖x i - pO‖)
  have e := ext_b X h
  --> e : ∑ k ∈ range 10, nZ k * (Sd 1 0 (‖x i - pO‖ ^ 2) * (1 / ‖x i - pO - nP k‖) + Sd 0 0 (‖x i - pO‖ ^ 2) * (inner ℝ (x i - pO) (x i - pO - nP k) / ‖x i - pO - nP k‖ ^ 3)) ≤ st (fun t => Ub (t / 16)) ‖x i - pO‖
  simp only [mul_add, sum_add_distrib, mul_left_comm (nZ _), ← mul_sum] at e
  --> e : Sd 1 0 (‖x i - pO‖ ^ 2) * ∑ i_1 ∈ range 10, nZ i_1 * (1 / ‖x i - pO - nP i_1‖) + Sd 0 0 (‖x i - pO‖ ^ 2) * ∑ i_1 ∈ range 10, nZ i_1 * (inner ℝ (x i - pO) (x i - pO - nP i_1) / ‖x i - pO - nP i_1‖ ^ 3) ≤ …
  rw [Zs, v] at b
  --> b : ∑ k ∈ range 10, nZ k * (1 / ‖x i - pO - nP k‖) + 8 * (1 / ‖x i - pO‖) ≤ … + 272 * 34
  simp only [vr, vir, Hx, dF, q, a, Vi, v, pr, sub_sub_sub_cancel_right, sum_add_distrib, ← mul_sum, hd, bf, d0, Fe]
  linarith only [mul_le_mul_of_nonneg_right e (sq_nonneg (f x)), mul_le_mul_of_nonneg_right b (sq_nonneg (f x))]
def SV (x : Cf N) := ∑ i, sv ‖x i - pO‖
lemma k_SV : Kato (SV (N := N)) := Kato.sum _ k_sv
lemma core (X : Facts) {f : Cf 34 → ℝ} (t : Ts f) (p : Pauli up f) {a} (I : HI (fun x => ∑ i, vr i f x) a) : cc * ∫ x, SV x * f x^2 ≤ total * L2 f + a := by
  choose h h0 H using hd_b t
  --> h : Fin 34 → ℝ;  h0 : ∀ (i : Fin 34), h i ≥ 0
  --> H : ∀ (i : Fin 34), HI (fun x => 25e-8 * ki i f x - hd (x i) * f x ^ 2) (h i)
  have bm k : BM (wp k) := ⟨(wk_bm X k).m.comp (by fun_prop), (wk_bm X k).s.comp_homeomorph (Homeomorph.subRight pO), (wk_bm X k).b.imp fun _ h _ => h _⟩
  choose b b0 P using fun k => (bm k).bes t.cc p
  --> b : ℕ → Fin 34 → ℝ;  b0 : ∀ (k : ℕ), ∑ i, b k i ≤ (2 * ∫ (y : Space), wp k y ^ 2) * L2 f
  --> P : ∀ (k : ℕ) (i : Fin 34), HI (fun x => Pj (wp k) f i x * f x) (b k i)
  have s1 := sum_nonneg fun i (_ : i ∈ univ) => Hx_b X t i ((hI (Hx_i t i)).add ((HI.sum _ fun k => P k i).sm _))
  --> s1 : 0 ≤ ∑ i, ((∫ (x : Cf 34), Hx i f x) + (4 * π)⁻¹ * ∑ i_1 ∈ range 6, b i_1 i)
  rw [sum_add_distrib, ← mul_sum, sum_comm] at s1
  --> s1 : 0 ≤ (∑ x, ∫ (x_1 : Cf 34), Hx x f x_1) + (4 * π)⁻¹ * ∑ y ∈ range 6, ∑ x, b y x
  have s2 : (4*π)⁻¹ * ∑ k ∈ range 6, ∑ i, b k i ≤ 2 * L2 f * ∑ k ∈ range 6, ∑ t ∈ range (16*n-1), ff (t+1) k^2/node (t+1)^2 * (node (t+2) - node (t+1)) := by
    rw [inv_mul_le_iff₀ (by positivity), mul_sum, mul_sum]; refine sum_le_sum fun k _ => (b0 k).trans ?_
    --> k : ℕ;  x✝ : k ∈ range 6  ⊢ (2 * ∫ (y : Space), wp k y ^ 2) * L2 f ≤ 4 * π * (2 * L2 f * …)
    rw [show ∫ y, wp k y^2 = _ from integral_sub_right_eq_self (fun y => wk k y^2) pO]
    --> ⊢ (2 * ∫ (x : Space), wk k x ^ 2 ∂volume) * L2 f ≤ …
    linarith [mul_le_mul_of_nonneg_right (wk_n X k ((wk_bm X k).lp 2).integrable_sq) (L2_nn f)]
  have J := (((HI.sum univ fun i => hI (Hx_i t i)).add (HI.sum univ H)).add ((hI (t.cc.sq.li k_SV.l)).sm cc)).sub (t.cc.l2.sm (34*(mu+0.009248) + (∑ m ∈ range 16, tv m^2)/2))
  --> J : HI (fun x => ∑ i, Hx i f x + ∑ i, (25e-8 * ki i f x - hd (x i) * f x ^ 2) + cc * (SV x * f x ^ 2) - (34 * (mu + 9248e-6) + (∑ m ∈ range 16, tv m ^ 2) / 2) * f x ^ 2) (((∑ i, ∫ (x : Cf 34), Hx i f x) + ∑ i, h i + cc * ∫ (x : Cf 34), SV x * f x ^ 2) - (34 * (mu + 9248e-6) + (∑ m ∈ range 16, tv m ^ 2) / 2) * L2 f)
  have := integral_mono_ae J.i I.i (by
    --> ⊢ (fun x => ∑ i, Hx i f x + ∑ i, (25e-8 * ki i f x - hd (x i) * f x ^ 2) + cc * (SV x * f x ^ 2) - (34 * (mu + 9248e-6) + (∑ m ∈ range 16, tv m ^ 2) / 2) * f x ^ 2) ≤ᵐ[volume] fun x => ∑ i, vr i f x
    have A : ∀ᵐ x : Cf 34, ∀ i j, j ≠ i → x i - x j ≠ 0 := ae_all_iff.2 fun i => ae_all_iff.2 fun j => eventually_imp_distrib_left.2 fun h => (rc2 h).n
    filter_upwards [A, ae_all_iff.2 fun i : Fin 34 => (rc1 i pO).n] with x u v
    --> x : Cf 34;  u : ∀ (i j : Fin 34), j ≠ i → x i - x j ≠ 0;  v : ∀ (i : Fin 34), x i - pO ≠ 0
    --> ⊢ … ≤ ∑ i, vr i f x
    have o := ons X _ v fun i j e => by simpa [sub_eq_zero] using u i j e.symm
    --> o : ∑ i, Wf ‖x i - pO‖ ≤ ∑ i, ∑ j, pr (x i - pO) (x j - pO) + (∑ m ∈ range 16, tv m ^ 2) / 2
    have s := sum_le_sum fun i (_ : i ∈ univ) => vr_b (f := f) X i x (v i)
    --> s : ∑ i, (Hx i f x + (25e-8 * ki i f x - hd (x i) * f x ^ 2) + (∑ j, pr (x i - pO) (x j - pO) - Wf ‖x i - pO‖ - (mu + 9248e-6) + cc * sv ‖x i - pO‖) * f x ^ 2) ≤ ∑ i, vr i f x
    simp only [sum_add_distrib, sum_sub_distrib, ← sum_mul, ← mul_sum, Fin.sum_const, nsmul_eq_mul, SV, Nat.cast_ofNat] at s ⊢
    --> s : ∑ x_1, Hx x_1 f x + (25e-8 * ∑ i, ki i f x - (∑ i, hd (x i)) * f x ^ 2) + (∑ x_1, ∑ j, pr (x x_1 - pO) (x j - pO) - ∑ x_1, Wf ‖x x_1 - pO‖ - (34 * mu + 34 * 9248e-6) + cc * ∑ i, sv ‖x i - pO‖) * f x ^ 2 ≤ ∑ i, vr i f x
    --> ⊢ ∑ i, Hx i f x + (25e-8 * ∑ i, ki i f x - (∑ i, hd (x i)) * f x ^ 2) + cc * ((∑ i, sv ‖x i - pO‖) * f x ^ 2) - … ≤ ∑ i, vr i f x
    linarith only [s, mul_le_mul_of_nonneg_right o (sq_nonneg (f x))])
  --> this : ∫ (x : Cf 34), ∑ i, Hx i f x + ∑ i, (25e-8 * ki i f x - hd (x i) * f x ^ 2) + cc * (SV x * f x ^ 2) - (34 * (mu + 9248e-6) + (∑ m ∈ range 16, tv m ^ 2) / 2) * f x ^ 2 ≤ ∫ (x : Cf 34), ∑ i, vr i f x
  rw [J.e, I.e] at this
  --> this : ((∑ i, ∫ (x : Cf 34), Hx i f x) + ∑ i, h i + cc * ∫ (x : Cf 34), SV x * f x ^ 2) - … * L2 f ≤ a
  unfold total; /-> ⊢ cc * ∫ (x : Cf 34), SV x * f x ^ 2 ≤ (34 * (mu + 9248e-6) + (∑ m ∈ range 16, tv m ^ 2) / 2 + 2 * ∑ k ∈ range 6, ∑ t ∈ range (16 * n - 1), ff (t + 1) k ^ 2 / node (t + 1) ^ 2 * (node (t + 2) - node (t + 1))) * L2 f + a -/ linarith [sum_nonneg fun i (_ : i ∈ univ) => (h0 i).le]
lemma tri (g : Fin N → Fin N → ℝ) (s : ∀ i j, g i j = g j i) (z : ∀ i, g i i = 0) : ∑ i, ∑ j ∈ Iio i, g i j = ∑ i, 1/2 * ∑ j, g i j := by
  have a : ∑ i, ∑ j, g i j = ∑ i, ∑ j, ((if j < i then g i j else 0) + if i < j then g j i else 0) := sum_congr rfl fun i _ => sum_congr rfl fun j _ => by grind
  simp only [sum_add_distrib] at a; rw [sum_comm (f := fun i j => if i < j then g j i else 0)] at a
  --> a : ∑ i, ∑ j, g i j = (∑ x, ∑ x_1, if x_1 < x then g x x_1 else 0) + ∑ y, ∑ x, if x < y then g y x else 0
  simp only [← sum_filter, filter_gt_eq_Iio] at a; rw [← mul_sum]; /-> a : ∑ i, ∑ j, g i j = ∑ x, ∑ x_1 < x, g x x_1 + ∑ x, ∑ x_1 < x, g x x_1  ⊢ ∑ i, ∑ j < i, g i j = 1 / 2 * ∑ i, ∑ j, g i j -/ linarith
lemma pot_e (x : Cf N) : (molecule N up nuclei).potential x = Pot Zf Qf (nuclearRepulsion nuclei) x := by
  have e : nuclei = [0,10,1,2,3,4,5,6,7,8,9].map fun k => (Zf k, Qf k) := by
    simp [nuclei, Zf, Qf, nZ, nP, nX, nY, nW, pO, ← WithLp.toLp_add]; /-> ⊢ (-3.357 = -0.901 + -2.456 ∧ -52e-3 = 0.94 + -0.992) ∧ (1.013 = -0.901 + 1.914 ∧ -0.947 = 0.94 + -1.887) ∧ (3.473 = -0.901 + 4.374 ∧ 0.157 = 0.94 + -0.783) ∧ (-3.697 = -0.901 + -2.796 ∧ -1.213 = 0.94 + -2.153) ∧ (-4.641 = -0.901 + -3.74 ∧ 1.554 = 0.94 + 0.614) ∧ (0.808 = -0.901 + 1.709 ∧ -2.147 = 0.94 + -3.087) ∧ 3.689 = -0.901 + 4.59 ∧ 1.27 = 0.94 + 0.33 -/ norm_num
  have (y : Space) : (nuclei.map fun n => n.1/‖y - n.2‖).sum = Vn Zf Qf y := by
    rw [e]; simp [Vn, sum_range_succ]; ring
  simp only [molecule, coulomb, Pot, this, sum_sub_distrib]
  --> ⊢ ∑ x_1, ∑ j < x_1, 1 / ‖x x_1 - x j‖ - ∑ x_1, Vn Zf Qf (x x_1) + nuclearRepulsion nuclei = ∑ x_1, 1 / 2 * ∑ j, 1 / ‖x x_1 - x j‖ - ∑ x_1, Vn Zf Qf (x x_1) + nuclearRepulsion nuclei
  rw [tri (fun i j => 1/‖x i - x j‖) (fun i j => by rw [norm_sub_rev]) (by simp)]
lemma en_e (S : Particles N) (m : ∀ i, S.mass i = 1) (f) : S.energy f = B S.potential f f := by
  unfold Particles.energy B; congr 1; ext x
  --> x : Fin N → Space
  --> ⊢ kinetic S.mass f x + S.potential x * f x ^ 2 = 1 / 2 * kt f f x + S.potential x * (f x * f x)
  simp only [kinetic, m, kt, Fintype.sum_prod_type, D, ee, ← sum_div, pow_two]; /-> ⊢ (∑ i, ∑ i_1, (fderiv ℝ f x) (Pi.single i (EuclideanSpace.single i_1 1)) * (fderiv ℝ f x) (Pi.single i (EuclideanSpace.single i_1 1))) / (2 * 1) + S.potential x * (f x * f x) = 1 / 2 * ∑ x_1, ∑ x_2, (fderiv ℝ f x) (Pi.single x_1 (EuclideanSpace.single x_2 1)) * (fderiv ℝ f x) (Pi.single x_1 (EuclideanSpace.single x_2 1)) + S.potential x * (f x * f x) -/ ring
lemma B_pl {U} (k : Kato V) (l : Kato U) (t : Ts f) : B (fun x => V x + U x) f f = B V f f + ∫ x, U x * f x^2 :=
  (hB (k.add l).l t t).eq ((hB k.l t t).add (hI (t.cc.sq.li l.l))) fun x => by ring
lemma st_ts {S : Particles N} (h : S.IsState f) : Ts f := ⟨Sm.c1 h.1, h.2.1⟩
lemma nz (S : Particles N) (al : S.Allowed = Pauli up) (s : Sm f) (t : Ts f) (p : Pauli up f) (z : 0 < L2 f) : S.IsState fun x => (√(L2 f))⁻¹ * f x := by
  refine ⟨contDiff_const.mul s, (t.sm _).s, ?_, ?_⟩
  --> ⊢ S.Allowed fun x => (√(L2 f))⁻¹ * f x
  · rw [al]; intro i j a b x; /-> i j : Fin N;  a : i ≠ j;  b : ↑i < up ↔ ↑j < up;  x : Fin N → Space  ⊢ (fun x => (√(L2 f))⁻¹ * f x) (x ∘ ⇑(Equiv.swap i j)) = -(fun x => (√(L2 f))⁻¹ * f x) x -/ simp only [p i j a b x, mul_neg]
  --> ⊢ ∫ (x : Fin N → Space), (fun x => (√(L2 f))⁻¹ * f x) x ^ 2 = 1
  · simp only [mul_pow, integral_const_mul, inv_pow, sq_sqrt z.le]; /-> ⊢ (L2 f)⁻¹ * ∫ (a : Fin N → Space), f a ^ 2 = 1 -/ exact inv_mul_cancel₀ z.ne'
lemma ge_le (S : Particles N) (m : ∀ i, S.mass i = 1) (al : S.Allowed = Pauli up) (k : Kato S.potential) (s : Sm f) (t : Ts f) (p : Pauli up f) : S.groundEnergy * L2 f ≤ B S.potential f f := by
  obtain ⟨C, C0, A⟩ := k.bd
  --> C : ℝ;  C0 : C > 0
  --> A : ∀ (f : Cf N → ℝ), Ts f → H1 f ≤ 2 * B S.potential f f + C * L2 f ∧ B S.potential f f ≤ C * H1 f
  rcases (L2_nn f).eq_or_lt with z | z
  --> z : 0 = L2 f
  · have := (A f t).1; rw [← z] at this ⊢; /-> this : H1 f ≤ 2 * B S.potential f f + C * 0  ⊢ S.groundEnergy * 0 ≤ B S.potential f f -/ linarith [H1_nn t]
  --> z : 0 < L2 f
  have : S.groundEnergy ≤ S.energy _ := csInf_le ⟨-C/2, by
    --> ⊢ -C / 2 ∈ lowerBounds (S.energy '' {ψ | S.IsState ψ})
    rintro _ ⟨g, h, rfl⟩
    --> g : (Fin N → Space) → ℝ;  h : g ∈ {ψ | S.IsState ψ}  ⊢ -C / 2 ≤ S.energy g
    have := (A g (st_ts h)).1; rw [show L2 g = 1 from h.2.2.2] at this
    --> this : H1 g ≤ 2 * B S.potential g g + C * 1
    rw [en_e S m]; linarith [H1_nn (st_ts h)]⟩ ⟨_, nz S al s t p z, rfl⟩
  --> this : S.groundEnergy ≤ S.energy fun x => (√(L2 f))⁻¹ * f x
  rw [en_e S m, B_sm2 t, inv_pow, sq_sqrt z.le, le_inv_mul_iff₀ z] at this; /-> this : L2 f * S.groundEnergy ≤ B S.potential f f -/ linarith
lemma ex_st (S : Particles N) (al : S.Allowed = Pauli up) : ∃ f, S.IsState f := by
  let x : Cf N := fun i => (i.val : ℝ) • e3 0
  let b : ContDiffBump x := ⟨1/2, 1, by norm_num, by norm_num⟩
  have t := Ts.as (f := b) ⟨b.contDiff, b.hasCompactSupport⟩ up
  --> t : Ts (As up ↑b)
  have e : As up b x = 1 := by
    unfold As; rw [Fintype.sum_eq_single 1]
    --> ⊢ sg ↑1 * act (↑1) (↑b) x = 1
    · simp [sg, act]; /-> ⊢ ↑b x = 1 -/ exact b.one_of_mem_closedBall (by simp [b])
    --> ⊢ ∀ (x_1 : ↥(Gp N up)), x_1 ≠ 1 → sg ↑x_1 * act (↑x_1) (↑b) x = 0
    refine fun σ h => mul_eq_zero_of_right _ (b.zero_of_le_dist ?_)
    --> σ : ↥(Gp N up);  h : σ ≠ 1  ⊢ b.rOut ≤ dist (x ∘ ⇑↑σ) x
    obtain ⟨i, hi⟩ : ∃ i, σ.1 i ≠ i := by by_contra! c; /-> c : ∀ (i : Fin N), ↑σ i = i  ⊢ False -/ exact h (Subtype.ext (Equiv.ext c))
    refine le_trans ?_ (dist_le_pi_dist _ _ i)
    --> ⊢ b.rOut ≤ dist ((x ∘ ⇑↑σ) i) (x i)
    simp [x, b, dist_eq_norm, ← sub_smul, norm_smul, e3]
    --> ⊢ 1 ≤ |↑↑(↑σ i) - ↑↑i|
    exact_mod_cast Int.one_le_abs (z := ((σ.1 i).val : ℤ) - i.val) (by omega)
  exact ⟨_, nz S al (ContDiff.sum fun σ _ => contDiff_const.mul (b.contDiff.comp (pL σ.1).contDiff)) t (as_p _ _) (t.cc.sq.c.integral_pos_of_hasCompactSupport_nonneg_nonzero (x := x) t.cc.sq.s (fun _ => sq_nonneg _) (pow_ne_zero 2 (ne_zero_of_eq_one e)))⟩
lemma fin (X : Facts) : 0 ≤ quantity ∧ quantity ≤ total/cc := by
  let S := molecule 34 17 nuclei
  let T := S.perturb SV
  have q : quantity = T.groundEnergy - S.groundEnergy := rfl
  have e : S.potential = _ := funext pot_e
  --> e : S.potential = Pot Zf Qf (nuclearRepulsion nuclei)
  have k : Kato S.potential := e ▸ k_pot _ _ _
  have bT {f} (t : Ts f) : B T.potential f f = _ := B_pl k k_SV t
  --> bT : ∀ {f : Cf 34 → ℝ}, Ts f → B T.potential f f = B S.potential f f + ∫ (x : Cf 34), SV x * f x ^ 2
  have gS {f} := ge_le (f := f) S (fun _ => rfl) rfl k
  --> gS : ∀ {f : Cf 34 → ℝ}, Sm f → Ts f → Pauli 17 f → S.groundEnergy * L2 f ≤ B S.potential f f
  constructor
  --> ⊢ 0 ≤ quantity
  · rw [q, sub_nonneg]; refine le_csInf (Set.Nonempty.image _ (ex_st T rfl)) ?_
    --> ⊢ ∀ b ∈ T.energy '' {ψ | T.IsState ψ}, S.groundEnergy ≤ b
    rintro _ ⟨f, h, rfl⟩
    --> f : (Fin 34 → Space) → ℝ;  h : f ∈ {ψ | T.IsState ψ}  ⊢ S.groundEnergy ≤ T.energy f
    have a := gS h.1 (st_ts h) h.2.2.1
    --> a : S.groundEnergy * L2 f ≤ B S.potential f f
    rw [show L2 f = 1 from h.2.2.2] at a
    --> a : S.groundEnergy * 1 ≤ B S.potential f f
    have : 0 ≤ ∫ x, SV x * f x^2 := integral_nonneg_of_ae ((ae_all_iff.2 fun i : Fin 34 => (rc1 i pO).n).mono fun x h => mul_nonneg (sum_nonneg fun i _ => sv_nn (norm_pos_iff.2 (h i))) (sq_nonneg _))
    rw [en_e T fun _ => rfl, bT (st_ts h)]; /-> ⊢ S.groundEnergy ≤ B S.potential f f + ∫ (x : Cf 34), SV x * f x ^ 2 -/ linarith
  --> ⊢ quantity ≤ total / cc
  have bS {f} (t : Ts f) : B (Pot Zf Qf (nuclearRepulsion nuclei + -S.groundEnergy)) f f = B S.potential f f + -S.groundEnergy * L2 f := by
    rw [L2, ← integral_const_mul, ← B_pl k (.const _) t, e]; /-> ⊢ … = B (fun x => Pot Zf Qf (nuclearRepulsion nuclei) x + -S.groundEnergy) f f -/ exact congrArg (B · f f) (funext fun x => (add_assoc _ _ _).symm)
  obtain ⟨f, F⟩ := (gd_of (N := 34) (up := 17) (k_pot Zf Qf (nuclearRepulsion nuclei + -S.groundEnergy)) (sy_pot _ _ _) fun f s t p => by rw [bS t]; linarith [gS s t p]).sq fun d d0 => by
    --> d : ℝ;  d0 : d > 0
    --> ⊢ ∃ f, Ts f ∧ Pauli 17 f ∧ L2 f = 1 ∧ B (Pot Zf Qf (nuclearRepulsion nuclei + -S.groundEnergy)) f f ≤ d
    obtain ⟨_, ⟨f, h, rfl⟩, l⟩ := exists_lt_of_csInf_lt (s := S.energy '' {f | S.IsState f}) (Set.Nonempty.image _ (ex_st S rfl)) (lt_add_of_pos_right S.groundEnergy d0)
    --> f : (Fin 34 → Space) → ℝ;  h : f ∈ {f | S.IsState f};  l : S.energy f < S.groundEnergy + d
    refine ⟨f, st_ts h, h.2.2.1, h.2.2.2, ?_⟩
    --> ⊢ B (Pot Zf Qf (nuclearRepulsion nuclei + -S.groundEnergy)) f f ≤ d
    rw [bS (st_ts h), show L2 f = 1 from h.2.2.2, ← en_e S fun _ => rfl]; /-> ⊢ S.energy f + -S.groundEnergy * 1 ≤ d -/ linarith
  --> f : ℕ → Cf 34 → ℝ;  F : Sq 17 (Pot Zf Qf (nuclearRepulsion nuclei + -S.groundEnergy)) f
  have rd k d (h : d < 3) : Rd (Sd k d) (Sd k (d+1)) 0 := ⟨Sd_d k d h, Sd_c _ _, (eventually_ge_atTop (kn n^2)).mono fun s l => by
    --> k d : ℕ;  h : d < 3;  s : ℝ;  l : kn n ^ 2 ≤ s  ⊢ Sd k d s = 0
    rw [← sq_sqrt ((sq_nonneg _).trans l), Sd_out X (le_sqrt_of_sq_le l)]; /-> ⊢ d < 4 -/ omega⟩
  choose a b z h using F.vir (F := Fe) (e := 0.000001) Zf_nn pO (rd 0 0 (by omega)) (rd 0 1 (by omega)) (rd 0 2 (by omega))
    ⟨fun s => (Sd_d 1 0 (by omega) s).add_const _, Sd_c _ _, (rd 1 0 (by omega)).e.mono fun s h => by simp [Fe, h]⟩ (rd 1 1 (by omega)) fun z => Fe_pos X (norm_nonneg z)
  --> a b : Fin 34 → ℕ → ℝ;  z : ∀ (i : Fin 34), Tendsto (b i) atTop (𝓝 0)
  --> h : ∀ (i : Fin 34) (n : ℕ), a i n ≤ b i n ∧ HI (vir Zf Qf pO (Sd 0 0) (Sd 0 (0 + 1)) (Sd 0 (1 + 1)) (Sd 0 (2 + 1)) Fe (Sd 1 (0 + 1)) (Sd 1 (1 + 1)) i (f n)) (a i n)
  have c0 := X.1.2.2.2
  --> c0 : 0 < cc
  rw [le_div_iff₀ c0]; by_contra! c
  --> c : total < quantity * cc  ⊢ False
  obtain ⟨m, l, u⟩ := (F.l.and (((tendsto_finset_sum univ fun i _ => z i).add (F.z.const_mul cc)).eventually_lt_const (u := (quantity * cc - total)/4) (by rw [sum_const_zero]; linarith))).exists
  --> m : ℕ;  l : 1 / 4 ≤ L2 (f m)
  --> u : ∑ c, b c m + cc * B (Pot Zf Qf (nuclearRepulsion nuclei + -S.groundEnergy)) (f m) (f m) < (quantity * cc - total) / 4
  have A := core X (F.t m) (F.p m) (HI.sum univ fun i => (h i m).2)
  --> A : cc * ∫ (x : Cf 34), SV x * f m x ^ 2 ≤ total * L2 (f m) + ∑ i, a i m
  have C := ge_le T (fun _ => rfl) rfl (k.add k_SV) (F.s m) (F.t m) (F.p m)
  --> C : T.groundEnergy * L2 (f m) ≤ B T.potential (f m) (f m)
  have E := bS (F.t m)
  --> E : B (Pot Zf Qf (nuclearRepulsion nuclei + -S.groundEnergy)) (f m) (f m) = B S.potential (f m) (f m) + -S.groundEnergy * L2 (f m)
  rw [bT (F.t m)] at C; rw [E] at u; rw [q] at c u
  --> c : total < (T.groundEnergy - S.groundEnergy) * cc
  --> u : ∑ c, b c m + cc * (B S.potential (f m) (f m) + -S.groundEnergy * L2 (f m)) < ((T.groundEnergy - S.groundEnergy) * cc - total) / 4
  --> C : T.groundEnergy * L2 (f m) ≤ B S.potential (f m) (f m) + ∫ (x : Cf 34), SV x * f m x ^ 2
  linarith [mul_le_mul_of_nonneg_left C c0.le, mul_le_mul_of_nonneg_left l (sub_pos.2 c).le, sum_le_sum fun i (_ : i ∈ univ) => (h i m).1]
end
end
end W
theorem main : Facts → Claim (0.0) ∧ ¬Claim (0.00001622931801) := by
  intro X
  --> X : Facts
  have h := X.2.2.2.2.2.2.2.2.2.2.1
  --> h : Numerics.total / Numerics.cc ≤ 162293180e-13
  obtain ⟨a, b⟩ := W.fin X
  --> a : 0 ≤ quantity;  b : quantity ≤ Numerics.total / Numerics.cc
  exact ⟨le_trans (by norm_num) a, not_le.2 ((b.trans h).trans_lt (by norm_num))⟩
```
